# Three negative kaons and one neon-20 nucleus: energy: bounds proved in Lean

## Problem

I want rigorous lower and upper bounds on the ground-state energy of three negative kaons and one neon-20 nucleus, in hartree. The Hamiltonian is the nonrelativistic Coulomb one for point charges, with no other interaction. All the particles move, and the Lean file below gives their masses in electron masses. Each negative kaon is a boson of spin 0.

## Result

The exact value is between -124307.1 and -124228.817. The bounds differ by 0.063% of the size of the lower one.

## The claim in Lean 4

```lean
import Mathlib

open MeasureTheory

abbrev Space := EuclideanSpace ℝ (Fin 3)

/-- `N` quantum particles: their masses, their potential energy, and a condition on their wave function. -/
structure Particles (N : ℕ) where
  mass : Fin N → ℝ
  potential : (Fin N → Space) → ℝ
  Allowed : ((Fin N → Space) → ℝ) → Prop

def Particles.IsState {N : ℕ} (S : Particles N) (ψ : (Fin N → Space) → ℝ) : Prop :=
  ContDiff ℝ (⊤ : ℕ∞) ψ ∧ HasCompactSupport ψ ∧ S.Allowed ψ ∧ ∫ x, ψ x ^ 2 = 1

noncomputable def kinetic {N : ℕ} (mass : Fin N → ℝ) (ψ : (Fin N → Space) → ℝ)
    (x : Fin N → Space) : ℝ :=
  ∑ i, ∑ k, fderiv ℝ ψ x (Pi.single i (EuclideanSpace.single k 1)) ^ 2 / (2 * mass i)

noncomputable def Particles.energy {N : ℕ} (S : Particles N) (ψ : (Fin N → Space) → ℝ) : ℝ :=
  ∫ x, (kinetic S.mass ψ x + S.potential x * ψ x ^ 2)

noncomputable def Particles.groundEnergy {N : ℕ} (S : Particles N) : ℝ :=
  sInf (S.energy '' {ψ | S.IsState ψ})

/-- The Pauli principle for electrons, of which the first `up` have spin up and the rest spin down. -/
def Pauli {N : ℕ} (up : ℕ) (ψ : (Fin N → Space) → ℝ) : Prop :=
  ∀ i j : Fin N, i ≠ j → (i.val < up ↔ j.val < up) → ∀ x, ψ (x ∘ Equiv.swap i j) = -ψ x

/-- The Coulomb energy of electrons at `x`, among nuclei given as (charge, position). -/
noncomputable def coulomb {N : ℕ} (nuclei : List (ℝ × Space)) (x : Fin N → Space) : ℝ :=
  ∑ i, ((∑ j ∈ Finset.Iio i, 1 / ‖x i - x j‖) - (nuclei.map fun n => n.1 / ‖x i - n.2‖).sum)

/-- The Coulomb repulsion of the nuclei, with each pair counted once. -/
noncomputable def nuclearRepulsion : List (ℝ × Space) → ℝ
  | [] => 0
  | n :: rest => (rest.map fun m => n.1 * m.1 / ‖n.2 - m.2‖).sum + nuclearRepulsion rest

/-- `N` electrons, `up` of them with spin up, among fixed nuclei. -/
noncomputable def molecule (N up : ℕ) (nuclei : List (ℝ × Space)) : Particles N where
  mass _ := 1
  potential x := coulomb nuclei x + nuclearRepulsion nuclei
  Allowed := Pauli up

/-- The same particles, with a further condition on their wave function. -/
def Particles.restrict {N : ℕ} (S : Particles N) (P : ((Fin N → Space) → ℝ) → Prop) : Particles N :=
  { S with Allowed := fun ψ => S.Allowed ψ ∧ P ψ }

/-- The same particles, with `V` added to their potential energy. -/
def Particles.perturb {N : ℕ} (S : Particles N) (V : (Fin N → Space) → ℝ) : Particles N :=
  { S with potential := fun x => S.potential x + V x }

/-- The energy levels, by the min-max principle. They are counted from 0, with multiplicity. -/
noncomputable def Particles.level {N : ℕ} (S : Particles N) (k : ℕ) : ℝ :=
  sInf {E | ∃ ψ : Fin (k + 1) → (Fin N → Space) → ℝ, ∀ c : Fin (k + 1) → ℝ, ∑ a, c a ^ 2 = 1 →
    S.IsState (∑ a, c a • ψ a) ∧ S.energy (∑ a, c a • ψ a) ≤ E}

noncomputable def mean {N : ℕ} (f ψ : (Fin N → Space) → ℝ) : ℝ :=
  ∫ x, f x * ψ x ^ 2

/-- The value of `A` in the ground state, or its least value if there are several: the lower limit of
`A ψ` as the energy of `ψ` tends to the lowest. -/
noncomputable def Particles.groundValue {N : ℕ} (S : Particles N) (A : ((Fin N → Space) → ℝ) → ℝ) : ℝ :=
  sSup {a | ∃ ε > 0, ∀ ψ, S.IsState ψ → S.energy ψ ≤ S.groundEnergy + ε → a ≤ A ψ}

/-- Moving point charges, among any fixed nuclei. Particles with the same label are identical and have
the same spin projection. They are bosons if that label is in `bosons`, and otherwise fermions. -/
noncomputable def moving (N : ℕ) (mass charge : Fin N → ℝ) (label : Fin N → ℕ) (bosons : List ℕ)
    (fixed : List (ℝ × Space)) : Particles N where
  mass := mass
  potential x := (∑ i, ((∑ j ∈ Finset.Iio i, charge i * charge j / ‖x i - x j‖) +
    (fixed.map fun n => charge i * n.1 / ‖x i - n.2‖).sum)) + nuclearRepulsion fixed
  Allowed ψ := ∀ i j, i ≠ j → label i = label j →
    ∀ x, ψ (x ∘ Equiv.swap i j) = if label i ∈ bosons then ψ x else -ψ x

noncomputable def particles : Particles 4 :=
  moving 4
    (mass := ![966.1, 966.1, 966.1, 36434])
    (charge := ![-1, -1, -1, 10])
    (label := ![0, 0, 0, 1])
    (bosons := [0]) (fixed := [])

noncomputable def quantity : ℝ :=
  particles.groundEnergy

def Claim (bound : ℝ) : Prop :=
  bound ≤ quantity
```

## Numerical facts

These assertions were checked in ball arithmetic. The proof assumes them, as the proposition `Facts` about exact real numbers, with their definitions in the namespace `Numerics`. A body of `...` stands for an array in the certificate.

```python
def W(a:Nat,i:Nat,j:Nat)->Real: ...
def co(a:Nat)->Real: ...
def pm(i:Nat,j:Nat,a:Nat)->Nat: ...
def sw(i:Nat,j:Nat,k:Nat)->Nat:
    return j if k==i else (i if k==j else k)
def g0(a:Real)->Real:
    return pi/a*sqrt(pi/a)
def g1(a:Real)->Real:
    return 2*pi/a
def g2(a:Real)->Real:
    return 3/(2*a)*g0(a)
def U(a:Nat,b:Nat,i:Nat,j:Nat)->Real:
    return W(a,i,j)+W(b,i,j)
def k3(c:Real,e:Real,f:Real)->Real:
    return c+e+f
def k2(b:Real,c:Real,d:Real,e:Real,f:Real)->Real:
    return b+d+f*(c+e)/k3(c,e,f)
def k1(a:Real,b:Real,c:Real,d:Real,e:Real,f:Real)->Real:
    return a+c*e/k3(c,e,f)+(b+c*f/k3(c,e,f))*(d+e*f/k3(c,e,f))/k2(b,c,d,e,f)
def o1(i:Nat,j:Nat)->Nat:
    return 0 if i!=0 and j!=0 else (1 if i!=1 and j!=1 else 2)
def o2(i:Nat,j:Nat)->Nat:
    return 6-i-j-o1(i,j)
def K3(a:Nat,b:Nat,i:Nat,j:Nat)->Real:
    return k3(U(a,b,i,o2(i,j)),U(a,b,j,o2(i,j)),U(a,b,o1(i,j),o2(i,j)))
def K2(a:Nat,b:Nat,i:Nat,j:Nat)->Real:
    return k2(U(a,b,i,o1(i,j)),U(a,b,i,o2(i,j)),U(a,b,j,o1(i,j)),U(a,b,j,o2(i,j)),U(a,b,o1(i,j),o2(i,j)))
def K1(a:Nat,b:Nat,i:Nat,j:Nat)->Real:
    return k1(U(a,b,i,j),U(a,b,i,o1(i,j)),U(a,b,i,o2(i,j)),U(a,b,j,o1(i,j)),U(a,b,j,o2(i,j)),U(a,b,o1(i,j),o2(i,j)))
def ms(i:Nat)->Real:
    return 36434 if i==3 else 966.1
def ch(i:Nat)->Real:
    return 10 if i==3 else -1
def kc(a:Nat,b:Nat,i:Nat,j:Nat)->Real:
    return sum((W(a,i,j)*W(b,i,k)+W(a,i,k)*W(b,i,j))/ms(i)-W(a,k,i)*W(b,k,j)/ms(k) for k in range(4))
def rest(a:Nat,b:Nat,i:Nat,j:Nat)->Real:
    return g0(K2(a,b,i,j))*g0(K3(a,b,i,j))
def SS(a:Nat,b:Nat)->Real:
    return g0(2)*g0(K1(a,b,1,0))*rest(a,b,1,0)
def HP(a:Nat,b:Nat,i:Nat,j:Nat)->Real:
    return g0(2)*((kc(a,b,i,j)+kc(a,b,j,i))*g2(K1(a,b,i,j))+ch(i)*ch(j)*g1(K1(a,b,i,j)))*rest(a,b,i,j)
def HH(a:Nat,b:Nat)->Real:
    return 2/39332.3*(g2(2)*g0(K1(a,b,1,0))*rest(a,b,1,0))+HP(a,b,1,0)+HP(a,b,2,0)+HP(a,b,2,1)+HP(a,b,3,0)+HP(a,b,3,1)+HP(a,b,3,2)
n=600
St=sum(sum(co(a)*co(b)*SS(a,b) for b in range(n)) for a in range(n))
Ht=sum(sum(co(a)*co(b)*HH(a,b) for b in range(n)) for a in range(n))
assert all(W(a,i,j)==W(a,j,i) for a in range(n) for i in range(4) for j in range(4))
assert all(0<K1(a,b,i,j) and 0<K2(a,b,i,j) and 0<K3(a,b,i,j) for a in range(n) for b in range(n) for i in range(4) for j in range(i))
assert all(pm(i,j,a)<n and pm(i,j,pm(i,j,a))==a and co(pm(i,j,a))==co(a) and all(W(pm(i,j,a),sw(i,j,k),sw(i,j,l))==W(a,k,l) for k in range(4) for l in range(4)) for i in range(3) for j in range(3) for a in range(n))
assert 0<St
assert show(Ht/St)< -124228.817
```

The certificate's arrays, by value or by size: W: 600 × 4 × 4; co: 600; pm: 3 × 3 × 600.

The calls to `show` printed:

```text
[-124228.8172253919094416023 +/- 4.42e-20]
```

## Proof

Comments that start with `-->` or `/->` are Lean's own output: what is new in the first goal and its hypotheses before the next tactic, apart from very long entries. In them, … is a subterm that hasn't changed since that goal or hypothesis was last shown.

```lean
noncomputable section
open Numerics Filter Topology
abbrev X := Fin 4 → Space
def ga (p:ℤ) (a:ℝ) (x:Space) := ‖x‖^p*Real.exp (-a*‖x‖^2)
lemma gi (p:ℤ) (hp:(-1:ℝ)<2+p) {a:ℝ} (h:0<a) : ∫ x,ga p a x=2*Real.pi*(a^((2+p+1:ℝ)/2))⁻¹*Real.Gamma ((2+p+1)/2) := by
  unfold ga
  --> ⊢ ∫ (x : Space), ‖x‖ ^ p * Real.exp (-a * ‖x‖ ^ 2) = …
  rw [integral_fun_norm_addHaar (volume:Measure Space) (fun r=>r^p*Real.exp (-a*r^2)),
    setIntegral_congr_fun (g:=fun r:ℝ=>r^(2+p:ℝ)*Real.exp (-a*r^(2:ℝ))) measurableSet_Ioi,
    integral_rpow_mul_exp_neg_mul_rpow two_pos hp h,neg_div,Real.rpow_neg h.le]
  --> ⊢ Module.finrank ℝ Space • volume.real (Metric.ball 0 1) • ((a ^ ((2 + ↑p + 1) / 2))⁻¹ * (1 / 2) * Real.Gamma ((2 + ↑p + 1) / 2)) = …
  · simp [Measure.real,ENNReal.toReal_ofReal (show 0≤Real.pi*4/3 by positivity)];/-> ⊢ 3 * (Real.pi * 4 / 3 * ((a ^ ((2 + ↑p + 1) / 2))⁻¹ * 2⁻¹ * Real.Gamma ((2 + ↑p + 1) / 2))) = … -/ ring
  --> ⊢ Set.EqOn (fun y => y ^ (Module.finrank ℝ Space - 1) • (y ^ p * Real.exp (-a * y ^ 2))) (fun r => r ^ (2 + ↑p) * Real.exp (-a * r ^ 2)) (Set.Ioi 0)
  · intro r hr; /-> r : ℝ;  hr : r ∈ Set.Ioi 0  ⊢ (fun y => y ^ (Module.finrank ℝ Space - 1) • (y ^ p * Real.exp (-a * y ^ 2))) r = (fun r => r ^ (2 + ↑p) * Real.exp (-a * r ^ 2)) r -/ simp [Real.rpow_add hr,mul_assoc]
lemma G32 : Real.Gamma (1/2+1)=√Real.pi/2 := by
  rw [Real.Gamma_add_one (by norm_num),Real.Gamma_one_half_eq];ring
def GI (p:ℤ) (g:ℝ→ℝ) := ∀ a,0<a → ∫ x,ga p a x=g a ∧ 0<g a
lemma i0 : GI 0 g0 := fun a h=>⟨by
  --> ⊢ ∫ (x : Space), ga 0 a x = g0 a
  rw [gi _ (by norm_num) h,show (2+(0:ℤ)+1:ℝ)/2=1/2+1 by norm_num,G32,Real.rpow_add_one h.ne',←Real.sqrt_eq_rpow,g0,Real.sqrt_div' _ h.le];ring,by unfold g0;/-> ⊢ 0 < Real.pi / a * √(Real.pi / a) -/ positivity⟩
lemma i1 : GI (-1) g1 := fun a h=>⟨by
  --> ⊢ ∫ (x : Space), ga (-1) a x = g1 a
  rw [gi _ (by norm_num) h,g1];norm_num;ring,by unfold g1;/-> ⊢ 0 < 2 * Real.pi / a -/ positivity⟩
lemma i2 : GI 2 g2 := fun a h=>⟨by
  --> ⊢ ∫ (x : Space), ga 2 a x = g2 a
  rw [gi _ (by norm_num) h,show (2+(2:ℤ)+1:ℝ)/2=1/2+1+1 by norm_num,Real.Gamma_add_one (by norm_num),G32,Real.rpow_add_one h.ne',Real.rpow_add_one h.ne',←Real.sqrt_eq_rpow,g2,g0,Real.sqrt_div' _ h.le];ring,by unfold g2 g0;/-> ⊢ 0 < 3 / (2 * a) * (Real.pi / a * √(Real.pi / a)) -/ positivity⟩
def HI (f:X→ℝ) (v:ℝ) := Integrable f ∧ ∫ x,f x=v
lemma HI.add {f g a b} (h:HI f a) (k:HI g b) : HI (fun x=>f x+g x) (a+b) := ⟨h.1.add k.1,by rw [integral_add h.1 k.1,h.2,k.2]⟩
lemma HI.mul {f a} (h:HI f a) (c:ℝ) : HI (fun x=>c*f x) (c*a) := ⟨h.1.const_mul c,by rw [integral_const_mul,h.2]⟩
lemma HI.cg {f g a b} (h:HI f a) (k:∀ x,f x=g x) (l:a=b) : HI g b := by rwa [←funext k,←l]
lemma HI.sum {ι} (s:Finset ι) {f:ι→X→ℝ} {a:ι→ℝ} (h:∀ i∈s,HI (f i) (a i)) : HI (fun x=>∑ i∈s,f i x) (∑ i∈s,a i) := …  -- left out, as it's much like another proof
instance : (volume:Measure X).IsAddHaarMeasure := Measure.pi.isAddHaarMeasure _
lemma HI.mp {f a} (h:HI f a) {T:X→X} (m:MeasurePreserving T) : HI (fun x=>f (T x)) a :=
  ⟨m.integrable_comp_of_integrable h.1,by rw [←integral_map m.aemeasurable (by rw [m.map_eq];exact h.1.1),m.map_eq,h.2]⟩
lemma mpm (M:Matrix (Fin 4) (Fin 4) ℝ) (h:M.det=1) : MeasurePreserving (fun (x:X) i=>∑ j,M i j•x j) := by
  let T:X→ₗ[ℝ]X := LinearMap.pi fun i=>∑ j,M i j•LinearMap.proj j
  let b := (Pi.basis fun _:Fin 4=>(EuclideanSpace.basisFun (Fin 3) ℝ).toBasis).reindex (Equiv.sigmaEquivProd _ _)
  have e:LinearMap.toMatrix b b T=Matrix.kroneckerMap (·*·) M (1:Matrix (Fin 3) (Fin 3) ℝ) := by
    ext ⟨i,k⟩ ⟨j,l⟩
    --> i : Fin 4;  k : Fin 3;  j : Fin 4;  l : Fin 3
    --> ⊢ (LinearMap.toMatrix b b) T (i, k) (j, l) = Matrix.kroneckerMap (fun x1 x2 => x1 * x2) M 1 (i, k) (j, l)
    simp [LinearMap.toMatrix_apply,b,T,Pi.single_apply,Matrix.one_apply]
  have d:T.det=1 := by rw [←LinearMap.det_toMatrix b,e,Matrix.det_kronecker];/-> ⊢ M.det ^ Fintype.card (Fin 3) * Matrix.det 1 ^ Fintype.card (Fin 4) = 1 -/ simp [h]
  have m:MeasurePreserving T := ⟨T.continuous_of_finiteDimensional.measurable,by rw [Measure.map_linearMap_addHaar_eq_smul_addHaar] <;> simp [d]⟩
  convert m using 1
  --> ⊢ (fun x i => ∑ j, M i j • x j) = ⇑T
  funext x i;/-> x : X;  i : Fin 4  ⊢ ∑ j, M i j • x j = T x i -/ simp [T]
lemma ns (x:Space) : ‖x‖^2=x 0^2+x 1^2+x 2^2 := by simp [EuclideanSpace.norm_sq_eq,Fin.sum_univ_three]
lemma core {p g p' g'} (G':GI p' g') (G:GI p g) (m:Fin 4→ℝ) (hm:∑ i,m i=1) {a b c d e f:ℝ} (h:0<k1 a b c d e f ∧ 0<k2 b c d e f ∧ 0<k3 c e f) :
 HI (fun x=>‖∑ i,m i•x i‖^p'*‖x 0-x 1‖^p*Real.exp (-(2*‖∑ i,m i•x i‖^2+a*‖x 0-x 1‖^2+b*‖x 0-x 2‖^2+c*‖x 0-x 3‖^2+d*‖x 1-x 2‖^2+e*‖x 1-x 3‖^2+f*‖x 2-x 3‖^2))) (g' 2*g (k1 a b c d e f)*(g0 (k2 b c d e f)*g0 (k3 c e f))) := by
  generalize hA:k1 a b c d e f=A at *
  --> A : ℝ;  hA : k1 a b c d e f = A;  h : 0 < A ∧ 0 < k2 b c d e f ∧ 0 < k3 c e f
  --> ⊢ HI … (g' 2 * g A * (g0 (k2 b c d e f) * g0 (k3 c e f)))
  unfold k1 at hA
  --> hA : a + c * e / k3 c e f + (b + c * f / k3 c e f) * (d + e * f / k3 c e f) / k2 b c d e f = A
  generalize hB:k2 b c d e f=B at *
  --> B : ℝ;  hB : k2 b c d e f = B
  --> hA : a + c * e / k3 c e f + (b + c * f / k3 c e f) * (d + e * f / k3 c e f) / B = A
  --> h : 0 < A ∧ 0 < B ∧ 0 < k3 c e f  ⊢ HI … (g' 2 * g A * (g0 B * g0 (k3 c e f)))
  unfold k2 at hB
  --> hB : b + d + f * (c + e) / k3 c e f = B
  generalize hC:k3 c e f=C at *
  --> C : ℝ;  hC : k3 c e f = C;  hB : b + d + f * (c + e) / C = B
  --> hA : a + c * e / C + (b + c * f / C) * (d + e * f / C) / B = A;  h : 0 < A ∧ 0 < B ∧ 0 < C
  --> ⊢ HI … (g' 2 * g A * (g0 B * g0 C))
  unfold k3 at hC
  --> hC : c + e + f = C
  obtain ⟨x1,x2,x3⟩:=h
  --> x1 : 0 < A;  x2 : 0 < B;  x3 : 0 < C
  obtain ⟨a0,b0⟩:=G' 2 two_pos
  --> a0 : ∫ (x : Space), ga p' 2 x = g' 2;  b0 : 0 < g' 2
  obtain ⟨a1,b1⟩:=G A x1
  --> a1 : ∫ (x : Space), ga p A x = g A;  b1 : 0 < g A
  obtain ⟨a2,b2⟩:=i0 B x2
  --> a2 : ∫ (x : Space), ga 0 B x = g0 B;  b2 : 0 < g0 B
  obtain ⟨a3,b3⟩:=i0 C x3
  --> a3 : ∫ (x : Space), ga 0 C x = g0 C;  b3 : 0 < g0 C
  have q:∫ x:X,∏ i,![ga p' 2,ga p A,ga 0 B,ga 0 C] i (x i)=g' 2*g A*(g0 B*g0 C) := by
    rw [integral_fintype_prod_volume_eq_prod];/-> ⊢ ∏ i, ∫ (x : Space), ![ga p' 2, ga p A, ga 0 B, ga 0 C] i x = g' 2 * g A * (g0 B * g0 C) -/ simp [Fin.prod_univ_four,a0,a1,a2,a3,mul_assoc]
  have H:HI _ _:=⟨Integrable.of_integral_ne_zero (by rw [q];positivity),q⟩
  --> H : HI (fun x => ∏ i, ![ga p' 2, ga p A, ga 0 B, ga 0 C] i (x i)) (g' 2 * g A * (g0 B * g0 C))
  clear q a0 a1 a2 a3
  obtain rfl:c=C-e-f:=by linarith
  --> ⊢ HI (fun x => … * Real.exp (-(… + (C - e - f) * ‖x 0 - x 3‖ ^ 2 + d * ‖x 1 - x 2‖ ^ 2 + e * ‖x 1 - x 3‖ ^ 2 + f * ‖x 2 - x 3‖ ^ 2))) (g' 2 * g A * (g0 B * g0 C))
  obtain rfl:b=B-d-f*(C-e-f+e)/C:=by linarith
  --> ⊢ HI (fun x => … * Real.exp (-(… + (B - d - f * (C - e - f + e) / C) * ‖x 0 - x 2‖ ^ 2 + (C - e - f) * ‖x 0 - x 3‖ ^ 2 + d * ‖x 1 - x 2‖ ^ 2 + e * ‖x 1 - x 3‖ ^ 2 + f * ‖x 2 - x 3‖ ^ 2))) (g' 2 * g A * (g0 B * g0 C))
  refine (H.mp (mpm !![m 0,m 1,m 2,m 3;-1,1,0,0;(d+e*f/C)/B-1,-((d+e*f/C)/B),1,0;e/C+f/C-1,-(e/C),-(f/C),1] ?_)).cg (fun x=>?_) rfl
  --> ⊢ !![m 0, m 1, m 2, m 3; -1, 1, 0, 0; (d + e * f / C) / B - 1, -((d + e * f / C) / B), 1, 0; e / C + f / C - 1, -(e / C), -(f / C), 1].det = 1
  · rw [Fin.sum_univ_four] at hm
    --> hm : m 0 + m 1 + m 2 + m 3 = 1
    rw [Matrix.det_succ_row_zero]
    --> ⊢ ∑ j, (-1) ^ ↑j * … 0 j * (!![m 0, m 1, m 2, m 3; -1, 1, 0, 0; (d + e * f / C) / B - 1, -((d + e * f / C) / B), 1, 0; e / C + f / C - 1, -(e / C), -(f / C), 1].submatrix Fin.succ j.succAbove).det = 1
    simp [Fin.sum_univ_four,Matrix.det_fin_three,Fin.succAbove]
    --> ⊢ m 0 + m 1 + m 2 + (-1) ^ 3 * m 3 * (-((d + e * f / C) / B * (f / C)) - e / C + ((d + e * f / C) / B - 1) * (f / C) + (e / C + f / C - 1)) = 1
    linear_combination hm
  --> x : X
  --> ⊢ ∏ i, ![ga p' 2, ga p A, ga 0 B, ga 0 C] i ((fun i => ∑ j, !![m 0, m 1, m 2, m 3; -1, 1, 0, 0; (d + e * f / C) / B - 1, -((d + e * f / C) / B), 1, 0; e / C + f / C - 1, -(e / C), -(f / C), 1] i j • x j) i) = …
  · simp [Fin.prod_univ_four,Fin.sum_univ_four,ga]
    rw [neg_add_eq_sub (x 0),norm_sub_rev (x 1) (x 0),mul_mul_mul_comm (_^p')]
    simp only [mul_assoc,←Real.exp_add]
    congr 3
    rw [←hA];simp [ns];field_simp;ring
def cm (x:X) := ∑ i:Fin 4,(ms i/39332.3)•x i
def six (f:Fin 4→Fin 4→ℝ) := f 1 0+f 2 0+f 2 1+f 3 0+f 3 1+f 3 2
def Q (a:ℕ) (x:X) := ‖cm x‖^2+six fun i j=>W a i j*‖x i-x j‖^2
def ph (a:ℕ) (x:X) := Real.exp (-Q a x)
lemma ws (F:Facts) {a} (h:a<n) : W a 0 1=W a 1 0∧W a 0 2=W a 2 0∧W a 1 2=W a 2 1∧W a 0 3=W a 3 0∧W a 1 3=W a 3 1∧W a 2 3=W a 3 2 := by
  refine ⟨?_,?_,?_,?_,?_,?_⟩ <;> apply F.1 a h <;> norm_num
lemma pairI (F:Facts) {a b} (ha:a<n) (hb:b<n) {p g p' g'} (G':GI p' g') (G:GI p g) (i j:Fin 4) (h:j < i) :
 HI (fun x=>‖cm x‖^p'*‖x i-x j‖^p*(ph a x*ph b x)) (g' 2*g (K1 a b i j)*rest a b i j) := by
  obtain ⟨s,s0,s1,s2,s3⟩:∃ s:Equiv.Perm (Fin 4),s 0=i∧s 1=j∧s 2=Fin.ofNat 4 (o1 i j)∧s 3=Fin.ofNat 4 (o2 i j) := by
    revert i j;/-> ⊢ ∀ (i j : Fin 4), j < i → ∃ s, s 0 = i ∧ s 1 = j ∧ s 2 = Fin.ofNat 4 (o1 ↑i ↑j) ∧ s 3 = Fin.ofNat 4 (o2 ↑i ↑j) -/ decide +kernel
  have m:MeasurePreserving (fun (x:X) i=>x (s i)) := (volume_measurePreserving_piCongrLeft (fun _=>Space) s).symm
  refine ((core G' G (fun i=>ms (s i)/39332.3) ?_ (F.2.1 a ha b hb i i.2 j h)).mp m).cg (fun x=>?_) rfl
  --> ⊢ ∑ i, ms ↑(s i) / 39332.3 = 1
  · rw [Equiv.sum_comp s (fun i=>ms i/39332.3)];/-> ⊢ ∑ i, ms ↑i / 39332.3 = 1 -/ norm_num [Fin.sum_univ_four,ms]
  --> x : X  ⊢ (long)
  · rw [Equiv.sum_comp s (fun i=>(ms i/39332.3)•x i),←cm]
    simp only [s0,s1,s2,s3,ph,←Real.exp_add]
    congr 2
    clear s0 s1 s2 s3
    fin_cases i <;> fin_cases j <;> first | exact absurd h (by decide) | (simp only [Fin.ofNat];simp [o1,o2,U,Q,six,ws F ha,ws F hb,ns];ring)
def ee (i:Fin 4) (k:Fin 3):X := Pi.single i (EuclideanSpace.single k 1)
lemma phs (a) : ContDiff ℝ (⊤:ℕ∞) (ph a) := by
  unfold ph Q six cm;simp only [ns];fun_prop
lemma ld {f:X→ℝ} (h:ContDiff ℝ (⊤:ℕ∞) f) (x d:X) (t:ℝ) : HasDerivAt (fun t:ℝ=>f (x+t•d)) (fderiv ℝ f (x+t•d) d) t := by
  have k:HasDerivAt (fun t:ℝ=>x+t•d) d t := by simpa using ((hasDerivAt_id t).smul_const d).const_add x
  exact (h.differentiable (by simp) _).hasFDerivAt.comp_hasDerivAt t k
def gr (a:ℕ) (x:X) (i:Fin 4) (k:Fin 3) := -2*(ms i/39332.3*cm x k+∑ j:Fin 4,W a i j*(x i k-x j k))
lemma phd (F:Facts) {a} (ha:a<n) (x i k) : fderiv ℝ (ph a) x (ee i k)=ph a x*gr a x i k := by
  have l (j):HasDerivAt (fun t:ℝ=>(x+t•ee i k) j) (ee i k j) 0 := by simpa using ((hasDerivAt_id (0:ℝ)).smul_const (ee i k j)).const_add (x j)
  have q:=fun i j:Fin 4=>((l i).sub (l j)).norm_sq.const_mul (W a i j)
  --> q : ∀ (i_1 j : Fin 4), HasDerivAt (fun y => W a ↑i_1 ↑j * ‖((fun t => (x + t • ee i k) i_1) - fun t => (x + t • ee i k) j) y‖ ^ 2) (W a ↑i_1 ↑j * (2 * inner ℝ (((fun t => (x + t • ee i k) i_1) - fun t => (x + t • ee i k) j) 0) (ee i k i_1 - ee i k j))) 0
  have c:=(HasDerivAt.fun_sum (u:=Finset.univ) fun j _=>(l j).const_smul (ms j/39332.3)).norm_sq
  --> c : HasDerivAt (fun x_1 => ‖∑ i_1, ((ms ↑i_1 / 39332.3) • fun t => (x + t • ee i k) i_1) x_1‖ ^ 2) (2 * inner ℝ (∑ i_1, ((ms ↑i_1 / 39332.3) • fun t => (x + t • ee i k) i_1) 0) (∑ i_1, (ms ↑i_1 / 39332.3) • ee i k i_1)) 0
  have h:=(ld (phs a) x (ee i k) 0).unique (HasDerivAt.congr_of_eventuallyEq (c.add ((((((q 1 0).add (q 2 0)).add (q 2 1)).add (q 3 0)).add (q 3 1)).add (q 3 2))).neg.exp (.of_forall fun t=>by simp [ph,Q,six,cm]))
  rw [zero_smul,add_zero] at h
  rw [h];clear h c q l
  congr 1
  · simp [ph,Q,six,cm]
  · fin_cases i <;> simp [ee,gr,cm,Fin.sum_univ_four,inner_smul_right,EuclideanSpace.inner_single_right,ws F ha] <;> ring
lemma mass (i) : particles.mass i=ms i := by fin_cases i <;> simp [particles,moving,ms]
lemma pot (x) : particles.potential x=six fun i j=>ch i*ch j*‖x i-x j‖⁻¹ := by
  simp [particles,moving,nuclearRepulsion,Fin.sum_univ_four,six,ch,show Finset.Iio (0:Fin 4)=∅ by decide,show Finset.Iio (1:Fin 4)={0} by decide,show Finset.Iio (2:Fin 4)={0,1} by decide,show Finset.Iio (3:Fin 4)={0,1,2} by decide];/-> ⊢ ‖x 1 - x 0‖⁻¹ + (‖x 2 - x 0‖⁻¹ + ‖x 2 - x 1‖⁻¹) + (-10 / ‖x 3 - x 0‖ + (-10 / ‖x 3 - x 1‖ + -10 / ‖x 3 - x 2‖)) = ‖x 1 - x 0‖⁻¹ + ‖x 2 - x 0‖⁻¹ + ‖x 2 - x 1‖⁻¹ + -(10 * ‖x 3 - x 0‖⁻¹) + -(10 * ‖x 3 - x 1‖⁻¹) + -(10 * ‖x 3 - x 2‖⁻¹) -/ ring
lemma kin (f x) : kinetic particles.mass f x=∑ i,∑ k,fderiv ℝ f x (ee i k)^2/(2*ms i) := by simp only [kinetic,mass,ee]
lemma hhI (F:Facts) {a b} (ha:a<n) (hb:b<n) : HI (fun x=>((∑ i,∑ k,gr a x i k*gr b x i k/(2*ms i))+particles.potential x)*(ph a x*ph b x)) (HH a b) := by
  have q:=fun (i j:Fin 4) h=>((pairI F ha hb i0 i2 i j h).mul (kc a b i j+kc a b j i)).add ((pairI F ha hb i0 i1 i j h).mul (ch i*ch j))
  --> q : ∀ (i j : Fin 4), j < i → HI (fun x => (kc a b ↑i ↑j + kc a b ↑j ↑i) * (‖cm x‖ ^ 0 * ‖x i - x j‖ ^ 2 * (ph a x * ph b x)) + ch ↑i * ch ↑j * (‖cm x‖ ^ 0 * ‖x i - x j‖ ^ (-1) * (ph a x * ph b x))) ((kc a b ↑i ↑j + kc a b ↑j ↑i) * (g0 2 * g2 (K1 a b ↑i ↑j) * rest a b ↑i ↑j) + ch ↑i * ch ↑j * (g0 2 * g1 (K1 a b ↑i ↑j) * rest a b ↑i ↑j))
  refine ((((((((pairI F ha hb i2 i0 1 0 (by decide)).mul (2/39332.3)).add (q 1 0 (by decide))).add (q 2 0 (by decide))).add (q 2 1 (by decide))).add (q 3 0 (by decide))).add (q 3 1 (by decide))).add (q 3 2 (by decide))).cg (fun x=>?_) ?_
  --> x : X  ⊢ (long)
  · simp [ws F ha,ws F hb,pot,six,gr,kc,Finset.sum_range_succ,Fin.sum_univ_four,Fin.sum_univ_three,zpow_ofNat,ns,cm,ms];ring
  · simp [HH,HP];ring
def ps (x:X) := ∑ a∈Finset.range n,co a*ph a x
lemma pss : ContDiff ℝ (⊤:ℕ∞) ps := ContDiff.sum fun a _=>contDiff_const.mul (phs a)
lemma dbl {f:ℕ→ℕ→X→ℝ} {v:ℕ→ℕ→ℝ} (h:∀ a b,a<n→b<n→HI (f a b) (v a b)) : HI (fun x=>∑ a∈Finset.range n,∑ b∈Finset.range n,co a*co b*f a b x) (∑ a∈Finset.range n,∑ b∈Finset.range n,co a*co b*v a b) :=
  HI.sum _ fun a k=>HI.sum _ fun b l=>(h a b (by simpa using k) (by simpa using l)).mul _
lemma psp (F:Facts) {p g} (G:GI p g) (i j:Fin 4) (h:j < i) : HI (fun x=>‖x i-x j‖^p*ps x^2) (∑ a∈Finset.range n,∑ b∈Finset.range n,co a*co b*(g0 2*g (K1 a b i j)*rest a b i j)) := by
  refine (dbl fun a b k l=>pairI F k l i0 G i j h).cg (fun x=>?_) rfl
  --> x : X
  --> ⊢ ∑ a ∈ Finset.range n, ∑ b ∈ Finset.range n, co a * co b * (‖cm x‖ ^ 0 * ‖x i - x j‖ ^ p * (ph a x * ph b x)) = ‖x i - x j‖ ^ p * ps x ^ 2
  rw [ps,sq,Finset.sum_mul_sum];simp only [Finset.mul_sum,zpow_zero]
  --> ⊢ ∑ x_1 ∈ Finset.range n, ∑ x_2 ∈ Finset.range n, co x_1 * co x_2 * (1 * ‖x i - x j‖ ^ p * (ph x_1 x * ph x_2 x)) = ∑ x_1 ∈ Finset.range n, ∑ i_1 ∈ Finset.range n, ‖x i - x j‖ ^ p * (co x_1 * ph x_1 x * (co i_1 * ph i_1 x))
  refine Finset.sum_congr rfl fun a _=>Finset.sum_congr rfl fun b _=>by ring
def en (f:X→ℝ) (x:X) := kinetic particles.mass f x+particles.potential x*f x^2
lemma psH (F:Facts) : HI (en ps) Ht := by
  refine (dbl fun a b=>hhI F).cg (fun x=>?_) rfl
  --> x : X
  --> ⊢ ∑ a ∈ Finset.range n, ∑ b ∈ Finset.range n, co a * co b * ((∑ i, ∑ k, gr a x i k * gr b x i k / (2 * ms ↑i) + particles.potential x) * (ph a x * ph b x)) = en ps x
  have d (i k):fderiv ℝ ps x (ee i k)=∑ a∈Finset.range n,co a*(ph a x*gr a x i k) := by
    have h:=(ld pss x (ee i k) 0).unique (HasDerivAt.fun_sum fun a _=>(ld (phs a) x (ee i k) 0).const_mul (co a))
    --> h : (fderiv ℝ ps (x + 0 • ee i k)) (ee i k) = ∑ i_1 ∈ Finset.range n, co i_1 * (fderiv ℝ (ph i_1) (x + 0 • ee i k)) (ee i k)
    simp only [zero_smul,add_zero] at h
    --> h : (fderiv ℝ ps x) (ee i k) = ∑ x_1 ∈ Finset.range n, co x_1 * (fderiv ℝ (ph x_1) x) (ee i k)
    rw [h];/-> ⊢ ∑ x_1 ∈ Finset.range n, co x_1 * (fderiv ℝ (ph x_1) x) (ee i k) = … -/ exact Finset.sum_congr rfl fun a h=>by rw [phd F (by simpa using h)]
  simp only [en,kin,d,Fin.sum_univ_four,Fin.sum_univ_three]
  simp only [ps,sq,Finset.sum_mul_sum]
  simp only [Finset.mul_sum,Finset.sum_div,←Finset.sum_add_distrib]
  refine Finset.sum_congr rfl fun a _=>Finset.sum_congr rfl fun b _=>by ring
lemma psy (F:Facts) (i j:Fin 4) (hi:i.1<3) (hj:j.1<3) (x:X) : ps (x∘Equiv.swap i j)=ps x := by
  have H:=F.2.2.1 i hi j hj
  --> H : ∀ a < n, pm (↑i) (↑j) a < n ∧ pm (↑i) (↑j) (pm (↑i) (↑j) a) = a ∧ co (pm (↑i) (↑j) a) = co a ∧ ∀ k < 4, ∀ l < 4, W (pm (↑i) (↑j) a) (sw (↑i) (↑j) k) (sw (↑i) (↑j) l) = W a k l
  symm
  --> ⊢ ps x = ps (x ∘ ⇑(Equiv.swap i j))
  refine Finset.sum_nbij' (pm i j) (pm i j) ?_ ?_ ?_ ?_ ?_ <;> intro a ha <;> rw [Finset.mem_range] at ha <;> obtain ⟨p,q,r,s⟩:=H a ha
  --> a : ℕ;  ha : a < n;  p : pm (↑i) (↑j) a < n;  q : pm (↑i) (↑j) (pm (↑i) (↑j) a) = a
  --> r : co (pm (↑i) (↑j) a) = co a
  --> s : ∀ k < 4, ∀ l < 4, W (pm (↑i) (↑j) a) (sw (↑i) (↑j) k) (sw (↑i) (↑j) l) = W a k l
  --> ⊢ pm (↑i) (↑j) a ∈ Finset.range n
  · simpa using p
  --> a : ℕ;  ha : a < n;  p : pm (↑i) (↑j) a < n;  q : pm (↑i) (↑j) (pm (↑i) (↑j) a) = a
  --> r : co (pm (↑i) (↑j) a) = co a
  --> s : ∀ k < 4, ∀ l < 4, W (pm (↑i) (↑j) a) (sw (↑i) (↑j) k) (sw (↑i) (↑j) l) = W a k l
  --> ⊢ pm (↑i) (↑j) a ∈ Finset.range n
  · simpa using p
  --> a : ℕ;  ha : a < n;  p : pm (↑i) (↑j) a < n;  q : pm (↑i) (↑j) (pm (↑i) (↑j) a) = a
  --> r : co (pm (↑i) (↑j) a) = co a
  --> s : ∀ k < 4, ∀ l < 4, W (pm (↑i) (↑j) a) (sw (↑i) (↑j) k) (sw (↑i) (↑j) l) = W a k l
  --> ⊢ pm (↑i) (↑j) (pm (↑i) (↑j) a) = a
  · exact q
  --> a : ℕ;  ha : a < n;  p : pm (↑i) (↑j) a < n;  q : pm (↑i) (↑j) (pm (↑i) (↑j) a) = a
  --> r : co (pm (↑i) (↑j) a) = co a
  --> s : ∀ k < 4, ∀ l < 4, W (pm (↑i) (↑j) a) (sw (↑i) (↑j) k) (sw (↑i) (↑j) l) = W a k l
  --> ⊢ pm (↑i) (↑j) (pm (↑i) (↑j) a) = a
  · exact q
  --> a : ℕ;  ha : a < n;  p : pm (↑i) (↑j) a < n;  q : pm (↑i) (↑j) (pm (↑i) (↑j) a) = a
  --> r : co (pm (↑i) (↑j) a) = co a
  --> s : ∀ k < 4, ∀ l < 4, W (pm (↑i) (↑j) a) (sw (↑i) (↑j) k) (sw (↑i) (↑j) l) = W a k l
  --> ⊢ co a * ph a x = co (pm (↑i) (↑j) a) * ph (pm (↑i) (↑j) a) (x ∘ ⇑(Equiv.swap i j))
  rw [r,ph,ph];congr 3
  --> ⊢ Q a x = Q (pm (↑i) (↑j) a) (x ∘ ⇑(Equiv.swap i j))
  have t:=fun k l:Fin 4=>(s k k.2 l l.2).symm
  --> t : ∀ (k l : Fin 4), W a ↑k ↑l = W (pm (↑i) (↑j) a) (sw ↑i ↑j ↑k) (sw ↑i ↑j ↑l)
  simp only [Q,t]
  --> ⊢ (‖cm x‖ ^ 2 + six fun i_1 j_1 => W (pm (↑i) (↑j) a) (sw ↑i ↑j ↑i_1) (sw ↑i ↑j ↑j_1) * ‖x i_1 - x j_1‖ ^ 2) = ‖cm (x ∘ ⇑(Equiv.swap i j))‖ ^ 2 + six fun i_1 j_1 => W (pm (↑i) (↑j) a) ↑i_1 ↑j_1 * ‖(x ∘ ⇑(Equiv.swap i j)) i_1 - (x ∘ ⇑(Equiv.swap i j)) j_1‖ ^ 2
  generalize pm i j a=b at p
  --> b : ℕ;  p : b < n
  --> ⊢ (‖cm x‖ ^ 2 + six fun i_1 j_1 => W b (sw ↑i ↑j ↑i_1) (sw ↑i ↑j ↑j_1) * ‖x i_1 - x j_1‖ ^ 2) = ‖cm (x ∘ ⇑(Equiv.swap i j))‖ ^ 2 + six fun i_1 j_1 => W b ↑i_1 ↑j_1 * …
  clear t s q r H
  fin_cases i <;> fin_cases j <;> first | exact absurd hi (by decide) | exact absurd hj (by decide) | (simp [six,sw,cm,ms,Fin.sum_univ_four,Equiv.swap_apply_def,ws F p,ns] <;> ring)
lemma lic (F:Facts) (i j:Fin 4) (h:i≠j) : LocallyIntegrable (fun x:X=>‖x i-x j‖⁻¹) := by
  wlog k:j < i
  --> this : Facts → ∀ (i j : Fin 4), i ≠ j → j < i → LocallyIntegrable (fun x => ‖x i - x j‖⁻¹) volume
  --> k : ¬j < i
  · simpa only [norm_sub_rev] using this F j i h.symm (by omega)
  --> k : j < i
  have z:0<n:=by simp [n]
  have c:Continuous fun x=>(ph 0 x*ph 0 x)⁻¹:=((phs 0).continuous.mul (phs 0).continuous).inv₀ (by simp [ph])
  rw [locallyIntegrable_iff];intro K hK
  --> K : Set X;  hK : IsCompact K  ⊢ IntegrableOn (fun x => ‖x i - x j‖⁻¹) K volume
  refine ((pairI F z z i0 i1 i j k).1.integrableOn.mul_continuousOn c.continuousOn hK).congr (ae_of_all _ fun x=>?_)
  --> x : X
  --> ⊢ (fun x => ‖cm x‖ ^ 0 * ‖x i - x j‖ ^ (-1) * (ph 0 x * ph 0 x) * (ph 0 x * ph 0 x)⁻¹) x = (fun x => ‖x i - x j‖⁻¹) x
  simp [ph];/-> ⊢ ‖x i - x j‖⁻¹ * (Real.exp (-Q 0 x) * Real.exp (-Q 0 x)) * ((Real.exp (-Q 0 x))⁻¹ * (Real.exp (-Q 0 x))⁻¹) = ‖x i - x j‖⁻¹ -/ field_simp
lemma msp (i) : 0 < ms i := by unfold ms;/-> ⊢ 0 < if i = 3 then 36434 else 966.1 -/ split <;> norm_num
lemma upper (F:Facts) : ∃ f,particles.IsState f∧particles.energy f< -124228.817 := by
  have S:HI (fun x=>ps x^2) St:=(psp F i0 1 0 (by decide)).cg (by simp) rfl
  have V:Integrable fun x=>particles.potential x*ps x^2 := by
    have q:=fun (i j:Fin 4) h=>(psp F i1 i j h).1.const_mul (ch i*ch j)
    --> q : ∀ (i j : Fin 4), j < i → Integrable (fun x => ch ↑i * ch ↑j * (‖x i - x j‖ ^ (-1) * ps x ^ 2)) volume
    simp only [zpow_neg_one,←mul_assoc] at q
    --> q : ∀ (i j : Fin 4), j < i → Integrable (fun x => ch ↑i * ch ↑j * ‖x i - x j‖⁻¹ * ps x ^ 2) volume
    simp only [pot,six,add_mul]
    --> ⊢ Integrable (fun x => ch ↑1 * ch ↑0 * ‖x 1 - x 0‖⁻¹ * ps x ^ 2 + ch ↑2 * ch ↑0 * ‖x 2 - x 0‖⁻¹ * ps x ^ 2 + ch ↑2 * ch ↑1 * ‖x 2 - x 1‖⁻¹ * ps x ^ 2 + ch ↑3 * ch ↑0 * ‖x 3 - x 0‖⁻¹ * ps x ^ 2 + ch ↑3 * ch ↑1 * ‖x 3 - x 1‖⁻¹ * ps x ^ 2 + ch ↑3 * ch ↑2 * ‖x 3 - x 2‖⁻¹ * ps x ^ 2) volume
    iterate 5 refine Integrable.add ?_ (q _ _ (by decide))
    --> ⊢ Integrable (fun x => ch ↑1 * ch ↑0 * ‖x 1 - x 0‖⁻¹ * ps x ^ 2) volume
    exact q _ _ (by decide)
  have T:Integrable (kinetic particles.mass ps):=((psH F).1.sub V).congr (ae_of_all _ (by simp [en]))
  let b:ContDiffBump (0:Space):=⟨1,2,one_pos,one_lt_two⟩
  let c (x:X):ℝ:=∏ i,b (x i)
  have cs:ContDiff ℝ (⊤:ℕ∞) c:=contDiff_prod fun i _=>b.contDiff.comp (by fun_prop)
  have cc:HasCompactSupport c:=HasCompactSupport.intro (isCompact_univ_pi fun _=>b.hasCompactSupport) fun x h=>by
    --> x : X;  h : x ∉ Set.univ.pi fun x => tsupport ↑b  ⊢ c x = 0
    simp only [Set.mem_univ_pi,not_forall] at h
    --> h : ∃ x_1, x x_1 ∉ tsupport ↑b
    obtain ⟨i,h⟩:=h
    --> i : Fin 4;  h : x i ∉ tsupport ↑b
    exact Finset.prod_eq_zero (Finset.mem_univ i) (image_eq_zero_of_notMem_tsupport h)
  have c0:c 0=1:=Finset.prod_eq_one fun i _=>b.one_of_mem_closedBall (by simp [b])
  have c1 (x):c x^2≤1:=pow_le_one₀ (Finset.prod_nonneg fun _ _=>b.nonneg) (Finset.prod_le_one (fun _ _=>b.nonneg) fun _ _=>b.le_one)
  have cy (t:ℝ) (x:X) (s:Equiv.Perm (Fin 4)):c (t•(x∘s))=c (t•x):=Equiv.prod_comp s fun i=>b (t•x i)
  clear_value c
  have k0:=cs.continuous
  --> k0 : Continuous c
  have k1:=cs.continuous_fderiv (by simp)
  --> k1 : Continuous (fderiv ℝ c)
  have k2:=pss.continuous
  --> k2 : Continuous ps
  have k3:=pss.continuous_fderiv (by simp)
  --> k3 : Continuous (fderiv ℝ ps)
  choose B hB using fun d=>(cc.fderiv_apply ℝ d).exists_bound_of_continuous (by fun_prop)
  --> B : X → ℝ;  hB : ∀ (d x : X), ‖(fderiv ℝ c x) d‖ ≤ B d
  let f (t z:ℝ) (x:X):=z*(c (t•x)*ps x)
  let K (t:ℝ) (x:X):=∑ i,∑ k,(t*fderiv ℝ c (t•x) (ee i k)*ps x+c (t•x)*fderiv ℝ ps x (ee i k))^2/(2*ms i)
  have fs (t z):ContDiff ℝ (⊤:ℕ∞) (f t z):=by have:=pss;unfold f;/-> this : ContDiff ℝ (↑⊤) ps  ⊢ ContDiff ℝ ↑⊤ fun x => z * (c (t • x) * ps x) -/ fun_prop
  have fd (t z x d):fderiv ℝ (f t z) x d=z*(t*fderiv ℝ c (t•x) d*ps x+c (t•x)*fderiv ℝ ps x d) := by
    have h:HasFDerivAt (f t z) _ x:=(((cs.differentiable (by simp) _).hasFDerivAt.comp x ((hasFDerivAt_id x).const_smul t)).mul (pss.differentiable (by simp) x).hasFDerivAt).const_mul z
    --> h : HasFDerivAt (f t z) (z • ((c ∘ (t • id)) x • fderiv ℝ ps x + ps x • fderiv ℝ c ((t • id) x) ∘SL (t • ContinuousLinearMap.id ℝ X))) x
    rw [h.fderiv];simp;/-> ⊢ z * (c (t • x) * (fderiv ℝ ps x) d) + z * (ps x * (t * (fderiv ℝ c (t • x)) d)) = … -/ ring
  have A:ContinuousAt (fun t:ℝ=>∫ x,c (t•x)^2*ps x^2) 0 := by
    refine continuousAt_of_dominated (.of_forall fun t=>Continuous.aestronglyMeasurable (by fun_prop)) (.of_forall fun t=>ae_of_all _ fun x=>?_) S.1 (ae_of_all _ fun x=>by fun_prop)
    --> t : ℝ;  x : X  ⊢ ‖c (t • x) ^ 2 * ps x ^ 2‖ ≤ ps x ^ 2
    rw [Real.norm_of_nonneg (by positivity)];/-> ⊢ c (t • x) ^ 2 * ps x ^ 2 ≤ ps x ^ 2 -/ exact mul_le_of_le_one_left (sq_nonneg _) (c1 _)
  have E:ContinuousAt (fun t:ℝ=>∫ x,K t x+c (t•x)^2*(particles.potential x*ps x^2)) 0 := by
    refine continuousAt_of_dominated (bound:=fun x=>(∑ i,∑ k,2*B (ee i k)^2/(2*ms i))*ps x^2+2*kinetic particles.mass ps x+‖particles.potential x*ps x^2‖) (.of_forall fun t=>?_) ?_ (((S.1.const_mul _).add (T.const_mul _)).add V.norm) (ae_of_all _ fun x=>Continuous.continuousAt (by unfold K;/-> x : X  ⊢ Continuous fun x_1 => ∑ i, ∑ k, (x_1 * (fderiv ℝ c (x_1 • x)) (ee i k) * ps x + c (x_1 • x) * (fderiv ℝ ps x) (ee i k)) ^ 2 / (2 * ms ↑i) + c (x_1 • x) ^ 2 * (particles.potential x * ps x ^ 2) -/ fun_prop))
    --> t : ℝ
    --> ⊢ AEStronglyMeasurable (fun x => K t x + c (t • x) ^ 2 * (particles.potential x * ps x ^ 2)) volume
    · exact (show Continuous (K t) by unfold K;fun_prop).aestronglyMeasurable.add ((show Continuous fun x:X=>c (t•x)^2 by fun_prop).aestronglyMeasurable.mul V.1)
    --> ⊢ ∀ᶠ (x : ℝ) in 𝓝 0, ∀ᵐ (a : X), ‖K x a + c (x • a) ^ 2 * (particles.potential a * ps a ^ 2)‖ ≤ (∑ i, ∑ k, 2 * B (ee i k) ^ 2 / (2 * ms ↑i)) * ps a ^ 2 + 2 * kinetic particles.mass ps a + ‖particles.potential a * ps a ^ 2‖
    filter_upwards [Metric.closedBall_mem_nhds (0:ℝ) one_pos] with t ht
    --> t : ℝ;  ht : t ∈ Metric.closedBall 0 1
    --> ⊢ ∀ᵐ (a : X), ‖K t a + c (t • a) ^ 2 * (particles.potential a * ps a ^ 2)‖ ≤ …
    refine ae_of_all _ fun x=>norm_add_le_of_le ?_ ?_
    --> x : X
    --> ⊢ ‖K t x‖ ≤ (∑ i, ∑ k, 2 * B (ee i k) ^ 2 / (2 * ms ↑i)) * ps x ^ 2 + 2 * kinetic particles.mass ps x
    · simp only [K,kin,Finset.sum_mul,Finset.mul_sum,←Finset.sum_add_distrib]
      --> ⊢ ‖∑ i, ∑ k, (t * (fderiv ℝ c (t • x)) (ee i k) * ps x + c (t • x) * (fderiv ℝ ps x) (ee i k)) ^ 2 / (2 * ms ↑i)‖ ≤ ∑ x_1, ∑ x_2, (2 * B (ee x_1 x_2) ^ 2 / (2 * ms ↑x_1) * ps x ^ 2 + 2 * ((fderiv ℝ ps x) (ee x_1 x_2) ^ 2 / (2 * ms ↑x_1)))
      refine norm_sum_le_of_le _ fun i _=>norm_sum_le_of_le _ fun k _=>?_
      --> i : Fin 4;  x✝¹ : i ∈ Finset.univ;  k : Fin 3;  x✝ : k ∈ Finset.univ
      --> ⊢ ‖…‖ ≤ 2 * B (ee i k) ^ 2 / (2 * ms ↑i) * ps x ^ 2 + 2 * ((fderiv ℝ ps x) (ee i k) ^ 2 / (2 * ms ↑i))
      have:=msp i
      --> this : 0 < ms ↑i
      have h:=pow_le_pow_left₀ (norm_nonneg _) (norm_mul_le_of_le (mem_closedBall_zero_iff.1 ht) (hB (ee i k) (t•x))) 2
      --> h : ‖t * (fderiv ℝ c (t • x)) (ee i k)‖ ^ 2 ≤ (1 * B (ee i k)) ^ 2
      rw [Real.norm_eq_abs,sq_abs] at h
      --> h : (t * (fderiv ℝ c (t • x)) (ee i k)) ^ 2 ≤ (1 * B (ee i k)) ^ 2
      rw [Real.norm_of_nonneg (by positivity),div_mul_eq_mul_div,←mul_div_assoc,←add_div]
      --> ⊢ … ≤ (2 * B (ee i k) ^ 2 * ps x ^ 2 + 2 * (fderiv ℝ ps x) (ee i k) ^ 2) / (2 * ms ↑i)
      apply div_le_div_of_nonneg_right _ (by positivity)
      --> ⊢ … ≤ 2 * B (ee i k) ^ 2 * ps x ^ 2 + 2 * (fderiv ℝ ps x) (ee i k) ^ 2
      linarith [mul_le_mul_of_nonneg_right (c1 (t•x)) (sq_nonneg (fderiv ℝ ps x (ee i k))),mul_le_mul_of_nonneg_right h (sq_nonneg (ps x)),sq_nonneg (t*fderiv ℝ c (t•x) (ee i k)*ps x-c (t•x)*fderiv ℝ ps x (ee i k))]
    --> x : X  ⊢ ‖c (t • x) ^ 2 * (particles.potential x * ps x ^ 2)‖ ≤ ‖particles.potential x * ps x ^ 2‖
    · rw [norm_mul,Real.norm_of_nonneg (sq_nonneg _)];/-> ⊢ c (t • x) ^ 2 * ‖particles.potential x * ps x ^ 2‖ ≤ ‖particles.potential x * ps x ^ 2‖ -/ exact mul_le_of_le_one_left (norm_nonneg _) (c1 _)
  simp only [ContinuousAt,zero_smul,c0,one_pow,one_mul,S.2] at A
  --> A : Tendsto (fun t => ∫ (x : X), c (t • x) ^ 2 * ps x ^ 2) (𝓝 0) (𝓝 St)
  have e0:∫ x,K 0 x+c ((0:ℝ)•x)^2*(particles.potential x*ps x^2)=Ht:=by rw [←(psH F).2];/-> ⊢ ∫ (x : X), K 0 x + c (0 • x) ^ 2 * (particles.potential x * ps x ^ 2) = ∫ (x : X), en ps x -/ simp [K,c0,en,kin]
  rw [ContinuousAt,e0] at E
  --> E : Tendsto (fun t => ∫ (x : X), K t x + c (t • x) ^ 2 * (particles.potential x * ps x ^ 2)) (𝓝 0) (𝓝 Ht)
  obtain ⟨s,u,_⟩:=F.2.2.2
  --> s : 0 < St;  u : Ht / St < -124228.817;  right✝ : True
  obtain ⟨t,t0,p,q⟩:=((A.eventually (lt_mem_nhds s)).and ((E.div A s.ne').eventually (gt_mem_nhds u))).exists_gt
  --> t : ℝ;  t0 : 0 < t;  p : 0 < ∫ (x : X), c (t • x) ^ 2 * ps x ^ 2
  --> q : ((fun t => ∫ (x : X), K t x + c (t • x) ^ 2 * (particles.potential x * ps x ^ 2)) / fun t => ∫ (x : X), c (t • x) ^ 2 * ps x ^ 2) t < -124228.817
  obtain ⟨z,hz⟩:∃ z:ℝ,z^2=(∫ x,c (t•x)^2*ps x^2)⁻¹:=⟨_,Real.sq_sqrt (inv_pos.2 p).le⟩
  refine ⟨f t z,⟨fs t z,((cc.comp_smul t0.ne').mul_right (f':=ps)).mul_left (f:=fun _=>z),?_,?_⟩,lt_of_eq_of_lt ?_ q⟩
  --> ⊢ particles.Allowed (f t z)
  · intro i j h l
    --> i j : Fin 4;  h : i ≠ j;  l : ![0, 0, 0, 1] i = ![0, 0, 0, 1] j
    --> ⊢ ∀ (x : Fin 4 → Space), f t z (x ∘ ⇑(Equiv.swap i j)) = if ![0, 0, 0, 1] i ∈ [0] then f t z x else -f t z x
    have o:i.1<3∧j.1<3∧![0,0,0,1] i∈[0]:=by revert i j;/-> ⊢ ∀ (i j : Fin 4), i ≠ j → ![0, 0, 0, 1] i = ![0, 0, 0, 1] j → ↑i < 3 ∧ ↑j < 3 ∧ ![0, 0, 0, 1] i ∈ [0] -/ decide
    intro x;rw [if_pos o.2.2];/-> x : Fin 4 → Space  ⊢ f t z (x ∘ ⇑(Equiv.swap i j)) = f t z x -/ simp only [f,cy,psy F i j o.1 o.2.1]
  --> ⊢ ∫ (x : Fin 4 → Space), f t z x ^ 2 = 1
  · simp only [f,mul_pow,integral_const_mul,hz];/-> ⊢ (∫ (x : X), c (t • x) ^ 2 * ps x ^ 2)⁻¹ * ∫ (a : Fin 4 → Space), c (t • a) ^ 2 * ps a ^ 2 = 1 -/ exact inv_mul_cancel₀ p.ne'
  --> ⊢ particles.energy (f t z) = ((fun t => ∫ (x : X), K t x + c (t • x) ^ 2 * (particles.potential x * ps x ^ 2)) / fun t => ∫ (x : X), c (t • x) ^ 2 * ps x ^ 2) t
  · rw [Pi.div_apply,div_eq_inv_mul,←hz,←integral_const_mul,Particles.energy]
    --> ⊢ ∫ (x : Fin 4 → Space), kinetic particles.mass (f t z) x + particles.potential x * f t z x ^ 2 = ∫ (a : X), z ^ 2 * (K t a + c (t • a) ^ 2 * (particles.potential a * ps a ^ 2))
    congr 1;funext x;simp only [kin,fd,K,Fin.sum_univ_four,Fin.sum_univ_three];simp only [f];/-> x : Fin 4 → Space  ⊢ (long) -/ ring

def Mu (f:X→ℝ) := ∀ g:X→ℝ,LocallyIntegrable g→LocallyIntegrable fun x=>f x*g x
lemma muc {f} (h:Continuous f) : Mu f := fun g k=>locallyIntegrable_iff.2 fun K c=>(k.integrableOn_isCompact c).continuousOn_mul h.continuousOn c
structure Gd (d:X) (f g:X→ℝ) : Prop where
  m:Mu f
  l:LocallyIntegrable g
  e:∀ᵐ x:X,∀ t:ℝ,HasDerivAt (fun t:ℝ=>f (x+t•d)) (g (x+t•d)) t
lemma gs {f} (h:ContDiff ℝ (⊤:ℕ∞) f) (d) : Gd d f (fun x=>fderiv ℝ f x d) :=
  ⟨muc h.continuous,((h.continuous_fderiv (by simp)).clm_apply continuous_const).locallyIntegrable,ae_of_all _ fun x=>ld h x d⟩
lemma gc (d) (c:ℝ) : Gd d (fun _=>c) (fun _=>0) := by simpa using gs (contDiff_const (c:=c)) d
lemma Gd.add {d f g a b} (h:Gd d f a) (k:Gd d g b) : Gd d (fun x=>f x+g x) (fun x=>a x+b x) :=
  ⟨fun u l=>by simp only [add_mul];exact (h.m u l).add (k.m u l),h.l.add k.l,by filter_upwards [h.e,k.e] with x p q t using (p t).add (q t)⟩
lemma Gd.mul {d f g a b} (h:Gd d f a) (k:Gd d g b) : Gd d (fun x=>f x*g x) (fun x=>a x*g x+f x*b x) :=
  ⟨fun u l=>by simp only [mul_assoc];exact h.m _ (k.m u l),by simp only [mul_comm (a _)];exact (k.m _ h.l).add (h.m _ k.l),by filter_upwards [h.e,k.e] with x p q t using (p t).mul (q t)⟩
lemma Gd.cg {d f g a b} (h:Gd d f a) (k:∀ x,f x=g x) (l:∀ x,a x=b x) : Gd d g b := by rwa [←funext k,←funext l]
lemma Gd.inv {d f a} (h:Gd d f a) (c:Continuous f) (p:∀ x,f x≠0) : Gd d (fun x=>(f x)⁻¹) (fun x=> -(f x)⁻¹^2*a x) :=
  ⟨muc (c.inv₀ p),muc ((c.inv₀ p).pow 2).neg _ h.l,by filter_upwards [h.e] with x q t using ((q t).inv (p _)).congr_deriv (by ring)⟩
lemma Gd.pow {d f a} (h:Gd d f a) (m:ℕ) : Gd d (fun x=>f x^(m+1)) (fun x=>(m+1)*f x^m*a x) := by
  induction m with
  --> ⊢ Gd d (fun x => f x ^ (0 + 1)) fun x => (↑0 + 1) * f x ^ 0 * a x
  | zero=>simpa using h
  --> k : Gd d (fun x => f x ^ (m + 1)) fun x => (↑m + 1) * f x ^ m * a x
  --> ⊢ Gd d (fun x => f x ^ (m + 1 + 1)) fun x => (↑(m + 1) + 1) * f x ^ (m + 1) * a x
  | succ m k=>exact (k.mul h).cg (fun x=>by ring) (fun x=>by push_cast;/-> x : X  ⊢ (↑m + 1) * f x ^ m * a x * f x + f x ^ (m + 1) * a x = (↑m + 1 + 1) * f x ^ (m + 1) * a x -/ ring)
lemma Gd.zero {d f g} (h:Gd d f g) (a:Integrable f) (b:Integrable g) : HI g 0 := by
  have I:Integrable (fun p:ℝ×X=>g (p.2+p.1•d)) ((volume.restrict (Set.Ioc 0 1)).prod volume) := by
    have m:=(MeasurePreserving.id (volume.restrict (Set.Ioc (0:ℝ) 1))).skew_product (g:=fun (t:ℝ) (x:X)=>x+t•d) (μc:=volume) (μd:=volume) (Continuous.measurable (by fun_prop)) (ae_of_all _ fun t=>map_add_right_eq_self _ _)
    --> m : MeasurePreserving (fun p => (id p.1, p.2 + p.1 • d)) ((volume.restrict (Set.Ioc 0 1)).prod volume) ((volume.restrict (Set.Ioc 0 1)).prod volume)
    exact m.integrable_comp_of_integrable (b.comp_snd _)
  have s:=integral_integral_swap (f:=fun (t:ℝ) x=>g (x+t•d)) I
  --> s : ∫ (x : ℝ) in Set.Ioc 0 1, ∫ (y : X), g (y + x • d) ∂volume ∂volume = ∫ (y : X), ∫ (x : ℝ) in Set.Ioc 0 1, g (y + x • d) ∂volume ∂volume
  have e:∀ᵐ x:X,∫ t in Set.Ioc (0:ℝ) 1,g (x+t•d)=f (x+d)-f x := by
    filter_upwards [h.e,I.prod_left_ae] with x p q
    --> x : X;  p : ∀ (t : ℝ), HasDerivAt (fun t => f (x + t • d)) (g (x + t • d)) t
    --> q : Integrable (fun x_1 => g (x + x_1 • d)) (volume.restrict (Set.Ioc 0 1))
    rw [←intervalIntegral.integral_of_le zero_le_one,intervalIntegral.integral_eq_sub_of_hasDerivAt (fun t _=>p t) ((intervalIntegrable_iff_integrableOn_Ioc_of_le zero_le_one).2 q)];/-> ⊢ f (x + 1 • d) - f (x + 0 • d) = f (x + d) - f x -/ simp
  rw [integral_congr_ae e,integral_sub (a.comp_add_right d) a] at s
  --> s : ∫ (x : ℝ) in Set.Ioc 0 1, ∫ (y : X), g (y + x • d) ∂volume ∂volume = (∫ (a : X), f (a + d)) - ∫ (a : X), f a
  exact ⟨b,by simpa [integral_add_right_eq_self] using s⟩
lemma loc {u g:X→ℝ} (s:particles.IsState u) (l:LocallyIntegrable g) (h:∀ x,u x=0 → fderiv ℝ u x=0 → g x=0) : Integrable g :=
  (l.integrableOn_isCompact s.2.1).integrable_of_forall_notMem_eq_zero fun x k=>h x (image_eq_zero_of_notMem_tsupport k) (fderiv_of_notMem_tsupport ℝ k)
lemma Gd.ibp {d f g u} (h:Gd d f g) (s:particles.IsState u) : HI (fun x=>g x*u x^2+2*f x*u x*fderiv ℝ u x d) 0 := by
  have k:=h.mul ((gs s.1 d).mul (gs s.1 d))
  --> k : Gd d (fun x => f x * (u x * u x)) fun x => g x * (u x * u x) + f x * ((fderiv ℝ u x) d * u x + u x * (fderiv ℝ u x) d)
  exact (k.zero (loc s (by simpa using k.m _ (locallyIntegrable_const 1)) (by intro x a b;simp [a])) (loc s k.l (by intro x a b;simp [a]))).cg (fun x=>by ring) rfl
def dir (c:Fin 4→ℝ) (k:Fin 3):X := fun i=>c i•EuclideanSpace.single k 1
def un (v:Space) (k:Fin 3) := v k/‖v‖
lemma mun (i j k) : Mu fun x=>un (x i-x j) k := fun g l=>locallyIntegrable_iff.2 fun K c=>
  Integrable.bdd_mul (c:=1) (l.integrableOn_isCompact c) (Measurable.aestronglyMeasurable (by unfold un;fun_prop)) (ae_of_all _ fun x=>by
    --> ⊢ ‖un (x i - x j) k‖ ≤ 1
    simp only [un,norm_div,norm_norm];/-> ⊢ ‖(x i - x j).ofLp k‖ / ‖x i - x j‖ ≤ 1 -/ exact div_le_one_of_le₀ (PiLp.norm_apply_le _ _) (norm_nonneg _))
lemma aen {i j:Fin 4} (h:i≠j) (k) : ∀ᵐ x:X,(x i-x j) k≠0 := by
  let l:X→ₗ[ℝ]ℝ:=⟨⟨fun x=>(x i-x j) k,by intros;simp;ring⟩,by intros;simp;/-> m✝ : ℝ;  x✝ : X  ⊢ m✝ * (x✝ i).ofLp k - m✝ * (x✝ j).ofLp k = m✝ * ((x✝ i).ofLp k - (x✝ j).ofLp k) -/ ring⟩
  refine measure_eq_zero_iff_ae_notMem.1 (Measure.addHaar_submodule volume (LinearMap.ker l) fun e=>?_)
  --> e : l.ker = ⊤  ⊢ False
  have:l (ee i k)=0:=by rw [LinearMap.ker_eq_top.1 e];/-> ⊢ 0 (ee i k) = 0 -/ rfl
  simp [l,ee,h.symm] at this
lemma gn (F:Facts) {i j:Fin 4} (h:i≠j) (c k) : Gd (dir c k) (fun x=>‖x i-x j‖) (fun x=>un (x i-x j) k*(c i-c j)) ∧ Gd (dir c k) (fun x=>un (x i-x j) k) (fun x=>(c i-c j)*(‖x i-x j‖⁻¹-un (x i-x j) k*(un (x i-x j) k*‖x i-x j‖⁻¹))) := by
  let v (x:X) (t:ℝ):=(x+t•dir c k) i-(x+t•dir c k) j
  have z:∀ᵐ x:X,∀ t,‖v x t‖≠0 := by
    obtain ⟨l,e⟩:=exists_ne k
    --> l : Fin 3;  e : l ≠ k
    filter_upwards [aen h l] with x p t q
    --> x : X;  p : (x i - x j).ofLp l ≠ 0;  t : ℝ;  q : ‖v x t‖ = 0  ⊢ False
    have:v x t l=0:=by rw [norm_eq_zero.1 q];/-> ⊢ WithLp.ofLp 0 l = 0 -/ rfl
    exact p (by simpa [v,dir,e] using this)
  have a (x t):HasDerivAt (v x) ((c i-c j)•EuclideanSpace.single k 1) t := by
    have q:=fun i=>((hasDerivAt_id t).smul_const (dir c k i)).const_add (x i)
    --> q : ∀ (i : Fin 4), HasDerivAt (fun x_1 => x i + id x_1 • dir c k i) (1 • dir c k i) t
    exact ((q i).sub (q j)).congr_deriv (by simp [dir,sub_smul])
  have b (x t) (p:‖v x t‖≠0):HasDerivAt (fun t=>‖v x t‖) (un (v x t) k*(c i-c j)) t := by
    have q:=(a x t).norm_sq.sqrt (pow_ne_zero 2 p)
    --> q : HasDerivAt (fun y => √(‖v x y‖ ^ 2)) (2 * inner ℝ (v x t) ((c i - c j) • EuclideanSpace.single k 1) / (2 * √(‖v x t‖ ^ 2))) t
    simp only [Real.sqrt_sq (norm_nonneg _)] at q
    --> q : HasDerivAt (fun y => ‖v x y‖) (… / (2 * ‖v x t‖)) t
    exact q.congr_deriv (by simp [un,inner_smul_right,EuclideanSpace.inner_single_right];/-> ⊢ 2 * ((c i - c j) * (v x t).ofLp k) / (2 * ‖v x t‖) = (v x t).ofLp k / ‖v x t‖ * (c i - c j) -/ ring)
  have L:=lic F i j h
  --> L : LocallyIntegrable (fun x => ‖x i - x j‖⁻¹) volume
  refine ⟨⟨muc (by fun_prop),mun i j k _ (locallyIntegrable_const _),z.mono fun x p t=>b x t (p t)⟩,mun i j k,muc continuous_const _ (L.sub (mun i j k _ (mun i j k _ L))),z.mono fun x p t=>?_⟩
  --> x : X;  p : ∀ (t : ℝ), ‖v x t‖ ≠ 0;  t : ℝ
  --> ⊢ HasDerivAt (fun t => un ((x + t • dir c k) i - (x + t • dir c k) j) k) ((c i - c j) * (‖(x + t • dir c k) i - (x + t • dir c k) j‖⁻¹ - un ((x + t • dir c k) i - (x + t • dir c k) j) k * (un ((x + t • dir c k) i - (x + t • dir c k) j) k * ‖(x + t • dir c k) i - (x + t • dir c k) j‖⁻¹))) t
  refine (((EuclideanSpace.proj k:Space→L[ℝ]ℝ).hasFDerivAt.comp_hasDerivAt t (a x t)).div (b x t (p t)) (p t)).congr_deriv ?_
  --> ⊢ ((EuclideanSpace.proj k) ((c i - c j) • EuclideanSpace.single k 1) * ‖v x t‖ - (⇑(EuclideanSpace.proj k) ∘ v x) t * (un (v x t) k * (c i - c j))) / ‖v x t‖ ^ 2 = (c i - c j) * …
  change _=(c i-c j)*(‖v x t‖⁻¹-un (v x t) k*(un (v x t) k*‖v x t‖⁻¹))
  --> ⊢ … = (c i - c j) * (‖v x t‖⁻¹ - un (v x t) k * (un (v x t) k * ‖v x t‖⁻¹))
  have:=p t
  --> this : ‖v x t‖ ≠ 0
  simp [un];/-> ⊢ ((c i - c j) * ‖v x t‖ - (v x t).ofLp k * ((v x t).ofLp k / ‖v x t‖ * (c i - c j))) / ‖v x t‖ ^ 2 = (c i - c j) * (‖v x t‖⁻¹ - (v x t).ofLp k / ‖v x t‖ * ((v x t).ofLp k / ‖v x t‖ * ‖v x t‖⁻¹)) -/ field_simp
inductive Ex | c (z:ℤ) | h (i:Fin 3) (a b:Ex)
def Ex.v (u:Fin 3→ℝ):Ex→ℝ | .c z=>z/1000000000 | .h i a b=>a.v u+u i*b.v u
def Ex.d (u:Fin 3→ℝ) (j:Fin 3):Ex→ℝ | .c _=>0 | .h i a b=>a.d u j+(if i=j then b.v u else 0)+u i*b.d u j
lemma Ex.g (e:Ex) {d} {u w:X→Fin 3→ℝ} (H:∀ i,Gd d (u · i) (w · i)) : Gd d (fun x=>e.v (u x)) (fun x=>∑ j,e.d (u x) j*w x j) := by
  induction e with
  --> z : ℤ  ⊢ Gd d (fun x => v (u x) (c z)) fun x => ∑ j, Ex.d (u x) j (c z) * w x j
  | c z=>simpa [Ex.v,Ex.d] using gc d (z/1000000000)
  --> i : Fin 3;  a b : Ex;  p : Gd d (fun x => v (u x) a) fun x => ∑ j, Ex.d (u x) j a * w x j
  --> q : Gd d (fun x => v (u x) b) fun x => ∑ j, Ex.d (u x) j b * w x j
  --> ⊢ Gd d (fun x => v (u x) (h i a b)) fun x => ∑ j, Ex.d (u x) j (h i a b) * w x j
  | h i a b p q=>exact (p.add ((H i).mul q)).cg (fun _=>rfl) fun x=>by fin_cases i <;> simp [Ex.d,Fin.sum_univ_three] <;> ring

structure Op (α:Type) where
  z:α
  a:α → α → α
  m:α → α → α
  k:α → Bool
def la {α} (o:Op α) (p:List α):List α → List α := p.rec (fun q=>q) fun a p r q=>q.rec (a::p) fun b q _=>o.a a b::r q
def ls {α} (o:Op α) (a:α) (p:List α):List α := p.rec [] fun b _ r=>o.m a b::r
def lm {α} (o:Op α) (p q:List α):List α := p.rec [] fun a _ r=>la o (ls o a q) (o.z::r)
def Op.up {α} (o:Op α):Op (List α) := ⟨[],la o,lm o,fun p=>p.all o.k⟩
def lv {α} (v:α → ℝ) (x:ℝ):List α → ℝ | []=>0 | a::p=>v a+x*lv v x p
structure Ok {α} (o:Op α) (v:α → ℝ):Prop where
  z:v o.z=0
  a:∀ a b,v (o.a a b)=v a+v b
  m:∀ a b,v (o.m a b)=v a*v b
  k:∀ a,o.k a=true → 0≤v a
lemma Ok.up {α} {o:Op α} {v} (h:Ok o v) {x:ℝ} (hx:0≤x) : Ok o.up (lv v x) := by
  have A (p q):lv v x (la o p q)=lv v x p+lv v x q := by
    induction p generalizing q with
    --> ⊢ lv v x (la o [] q) = lv v x [] + lv v x q
    | nil=>simp [la,lv]
    --> a : α;  r : ∀ (q : List α), lv v x (la o p q) = lv v x p + lv v x q
    --> ⊢ lv v x (la o (a :: p) q) = lv v x (a :: p) + lv v x q
    | cons a p r=>cases q with
      --> ⊢ lv v x (la o (a :: p) []) = lv v x (a :: p) + lv v x []
      | nil=>simp [la,lv]
      --> b : α  ⊢ lv v x (la o (a :: p) (b :: q)) = lv v x (a :: p) + lv v x (b :: q)
      | cons b q=>change lv v x (o.a a b::la o p q)=_;simp only [lv,r,h.a];/-> ⊢ v a + v b + x * (lv v x p + lv v x q) = v a + x * lv v x p + (v b + x * lv v x q) -/ ring
  have S (a p):lv v x (ls o a p)=v a*lv v x p := by
    induction p with
    --> ⊢ lv v x (ls o a []) = v a * lv v x []
    | nil=>simp [ls,lv]
    --> b : α;  r : lv v x (ls o a p) = v a * lv v x p  ⊢ lv v x (ls o a (b :: p)) = v a * lv v x (b :: p)
    | cons b p r=>change lv v x (o.m a b::ls o a p)=_;simp only [lv,r,h.m];/-> ⊢ v a * v b + x * (v a * lv v x p) = v a * (v b + x * lv v x p) -/ ring
  refine ⟨rfl,A,fun p q=>?_,fun p=>?_⟩
  --> p q : List α  ⊢ lv v x (o.up.m p q) = lv v x p * lv v x q
  · induction p with
    --> ⊢ lv v x (o.up.m [] q) = lv v x [] * lv v x q
    | nil=>simp [Op.up,lm,lv]
    --> a : α;  r : lv v x (o.up.m p q) = lv v x p * lv v x q
    --> ⊢ lv v x (o.up.m (a :: p) q) = lv v x (a :: p) * lv v x q
    | cons a p r=>change lv v x (la o (ls o a q) (o.z::o.up.m p q))=_;simp only [A,S,lv,r,h.z];/-> ⊢ v a * lv v x q + (0 + x * (lv v x p * lv v x q)) = (v a + x * lv v x p) * lv v x q -/ ring
  --> p : List α  ⊢ o.up.k p = true → 0 ≤ lv v x p
  · induction p with
    --> ⊢ o.up.k [] = true → 0 ≤ lv v x []
    | nil=>simp [lv]
    | cons a p r=>
      --> a : α;  r : o.up.k p = true → 0 ≤ lv v x p  ⊢ o.up.k (a :: p) = true → 0 ≤ lv v x (a :: p)
      intro k;simp only [Op.up,List.all_cons,Bool.and_eq_true] at k
      --> k : o.k a = true ∧ p.all o.k = true
      exact add_nonneg (h.k _ k.1) (mul_nonneg hx (r k.2))
def oz:Op ℤ := ⟨0,Int.add,Int.mul,fun z=>decide (0≤z)⟩
inductive Te | c (z:ℤ) | x (i:Fin 3) | a (p q:Te) | m (p q:Te)
def Te.v (u:Fin 3 → ℝ):Te → ℝ | .c z=>z | .x i=>u i | .a p q=>p.v u+q.v u | .m p q=>p.v u*q.v u
def Te.n (t:Te):List (List (List ℤ)) := t.rec (fun z=>if z=0 then [] else [[[z]]]) (fun i=>if i=0 then [[[0,1]]] else if i=1 then [[[],[1]]] else [[],[[1]]]) (fun _ _ p q=>oz.up.up.up.a p q) (fun _ _ p q=>oz.up.up.up.m p q)
lemma Te.pos (t:Te) {u:Fin 3 → ℝ} (h:∀ i,0≤u i) (k:oz.up.up.up.k t.n=true) : 0≤t.v u := by
  have z:Ok oz (fun z=>(z:ℝ)):=⟨Int.cast_zero,Int.cast_add,Int.cast_mul,by simp [oz]⟩
  have H:=((z.up (h 0)).up (h 1)).up (h 2)
  --> H : Ok oz.up.up.up (lv (lv (lv (fun z => ↑z) (u 0)) (u 1)) (u 2))
  refine (H.k _ k).trans_eq ?_
  --> ⊢ lv (lv (lv (fun z => ↑z) (u 0)) (u 1)) (u 2) t.n = v u t
  clear k
  induction t with
  --> z : ℤ  ⊢ lv (lv (lv (fun z => ↑z) (u 0)) (u 1)) (u 2) (c z).n = v u (c z)
  | c z=>by_cases e:z=0 <;> simp [Te.n,Te.v,lv,e]
  --> i : Fin 3  ⊢ lv (lv (lv (fun z => ↑z) (u 0)) (u 1)) (u 2) (x i).n = v u (x i)
  | x i=>fin_cases i <;> simp [Te.n,Te.v,lv]
  --> p q : Te;  r : lv (lv (lv (fun z => ↑z) (u 0)) (u 1)) (u 2) p.n = v u p
  --> s : lv (lv (lv (fun z => ↑z) (u 0)) (u 1)) (u 2) q.n = v u q
  --> ⊢ lv (lv (lv (fun z => ↑z) (u 0)) (u 1)) (u 2) (p.a q).n = v u (p.a q)
  | a p q r s=>exact (H.a p.n q.n).trans (by rw [r,s,Te.v])
  --> p q : Te;  r : lv (lv (lv (fun z => ↑z) (u 0)) (u 1)) (u 2) p.n = v u p
  --> s : lv (lv (lv (fun z => ↑z) (u 0)) (u 1)) (u 2) q.n = v u q
  --> ⊢ lv (lv (lv (fun z => ↑z) (u 0)) (u 1)) (u 2) (p.m q).n = v u (p.m q)
  | m p q r s=>exact (H.m p.n q.n).trans (by rw [r,s,Te.v])
def tv:Ex → Te | .c z=>.c z | .h i a b=>.a (tv a) (.m (.x i) (tv b))
def td (j:Fin 3):Ex → Te | .c _=>.c 0 | .h i a b=>.a (.a (td j a) (if i=j then tv b else .c 0)) (.m (.x i) (td j b))
lemma tvv (u e) : (tv e).v u=1000000000*e.v u := by induction e <;> simp [tv,Te.v,Ex.v, *] <;> ring
lemma tdv (u j e) : (td j e).v u=1000000000*e.d u j := by
  induction e with
  --> z : ℤ  ⊢ Te.v u (td j (Ex.c z)) = 1000000000 * Ex.d u j (Ex.c z)
  | c z=>simp [td,Te.v,Ex.d]
  --> i : Fin 3;  a b : Ex;  p : Te.v u (td j a) = 1000000000 * Ex.d u j a
  --> q : Te.v u (td j b) = 1000000000 * Ex.d u j b
  --> ⊢ Te.v u (td j (Ex.h i a b)) = 1000000000 * Ex.d u j (Ex.h i a b)
  | h i a b p q=>by_cases e:i=j <;> simp [td,Te.v,Ex.d,p,q,e,tvv] <;> ring
def pe (L:ℝ) (r:Fin 3→ℝ) (i:Fin 3) := L/2*(r 0+r 1+r 2)+(-L)*r i
def iw (L:ℝ) (r:Fin 3→ℝ) := (1+L*(r 0+r 1))⁻¹
def ff (w:ℝ) (m:ℕ) (P e:Fin 3→ℝ) := w^(m+1)*∑ a,P a*e a
def gg (L w:ℝ) (m:ℕ) (P:Fin 3→ℝ) (D:Fin 3→Fin 3→ℝ) (s r e:Fin 3→ℝ) := w^(m+1)*∑ a,(((∑ j,D a j*pe L (fun b=>e b*s b) j)-(m+1)*w*L*(e 0*s 0+e 1*s 1)*P a)*e a+P a*s a*((r a)⁻¹-e a*(e a*(r a)⁻¹)))
def rr (v:Fin 3→Space) (a:Fin 3) := ‖v a‖
def vs (x:X) (i j:Fin 4) (a:Fin 3) := x (![i,j,i] a)-x (![3,3,j] a)
def lc (L w:ℝ) (m:ℕ) (P:Fin 3→ℝ) (D:Fin 3→Fin 3→ℝ) (s o:Fin 3→ℝ) (C:Fin 3→Fin 3→ℝ) :=
 ∑ a,(w^m*(2*w*P a*s a*o a+∑ b,L*(w*((∑ j,D a j)/2-D a b)-(m+1)*![1,1,0] b*P a)*s b*C a b)-P a*∑ b,P b*C a b)
def cs (r:Fin 3→ℝ) (a b:Fin 3) := ![![2*r 0^2,r 0^2+r 1^2-r 2^2,r 0^2+r 2^2-r 1^2],![r 0^2+r 1^2-r 2^2,2*r 1^2,r 0^2-r 1^2-r 2^2],![r 0^2+r 2^2-r 1^2,r 0^2-r 1^2-r 2^2,2*r 2^2]] a b/(2*r a*r b)
def le' (L:ℝ) (m:ℕ) (P:Fin 3→Ex) (s r:Fin 3→ℝ) := (iw L r^(m+1))^2*lc L (1+L*(r 0+r 1)) m (fun a=>(P a).v (pe L r)) (fun a j=>(P a).d (pe L r) j) s (fun a=>(r a)⁻¹) (cs r)
lemma alg (L w m P D s r) (e:Fin 3→Fin 3→ℝ) (h:w≠0) : ∑ k,(gg L w m P D s r (e k)-ff w m P (e k)^2)=(w^(m+1))^2*lc L w⁻¹ m P D s (fun a=>(3-∑ k,e k a*e k a)/2*(r a)⁻¹) (fun a b=>∑ k,e k a*e k b) := by
  simp [gg,ff,lc,pe,Fin.sum_univ_three,pow_succ w m]
  generalize (r 0)⁻¹=a,(r 1)⁻¹=b,(r 2)⁻¹=c
  --> a b c : ℝ  ⊢ (long)
  field_simp;ring
lemma fld (F:Facts) {u} (S:particles.IsState u) (L:ℝ) (hL:0<L) (m P) (i j:Fin 4) (h:∀ a,![i,j,i] a≠![3,3,j] a) (c:Fin 4→ℝ) (s:Fin 3→ℝ) (hs:∀ a,c (![i,j,i] a)-c (![3,3,j] a)=s a) :
 ∃ z,HI z 0∧∀ᵐ x:X,le' L m P s (rr (vs x i j))*u x^2≤z x+∑ k,(∑ l,c l*fderiv ℝ u x (ee l k))^2 := by
  let r (x:X):=rr (vs x i j)
  let f (k x):=ff (iw L (r x)) m (fun a=>(P a).v (pe L (r x))) (fun a=>un (vs x i j a) k)
  let g (k x):=gg L (iw L (r x)) m (fun a=>(P a).v (pe L (r x))) (fun a j=>(P a).d (pe L (r x)) j) s (r x) (fun a=>un (vs x i j a) k)
  have po (x):1+L*(r x 0+r x 1)≠0:=by unfold r rr;/-> ⊢ 1 + L * (‖vs x i j 0‖ + ‖vs x i j 1‖) ≠ 0 -/ positivity
  have G (k):Gd (dir c k) (f k) (g k) := by
    have R (a):Gd (dir c k) (r · a) (fun x=>un (vs x i j a) k*s a):=by rw [←hs];/-> ⊢ Gd (dir c k) (fun x => r x a) fun x => un (vs x i j a) k * (c (![i, j, i] a) - c (![3, 3, j] a)) -/ exact (gn F (h a) c k).1
    have N (a):Gd (dir c k) (fun x=>un (vs x i j a) k) (fun x=>s a*((r x a)⁻¹-un (vs x i j a) k*(un (vs x i j a) k*(r x a)⁻¹))):=by rw [←hs];/-> ⊢ Gd (dir c k) (fun x => un (vs x i j a) k) fun x => (c (![i, j, i] a) - c (![3, 3, j] a)) * … -/ exact (gn F (h a) c k).2
    have p:=fun a=>((P a).g (u:=fun x=>pe L (r x)) (w:=fun x=>pe L fun a=>un (vs x i j a) k*s a) fun b=>(((gc _ (L/2)).mul (((R 0).add (R 1)).add (R 2))).add ((gc _ (-L)).mul (R b))).cg (fun _=>rfl) (fun x=>by simp only [pe];ring)).mul (N a)
    --> p : ∀ (a : Fin 3), Gd (dir c k) (fun x => Ex.v (pe L (r x)) (P a) * un (vs x i j a) k) fun x => (∑ j_1, Ex.d (pe L (r x)) j_1 (P a) * pe L (fun a => un (vs x i j a) k * s a) j_1) * un (vs x i j a) k + Ex.v (pe L (r x)) (P a) * (s a * ((r x a)⁻¹ - un (vs x i j a) k * (un (vs x i j a) k * (r x a)⁻¹)))
    refine (((((gc _ 1).add ((gc _ L).mul ((R 0).add (R 1)))).inv (by unfold r rr vs;fun_prop) po).pow m).mul (((p 0).add (p 1)).add (p 2))).cg (fun x=>?_) (fun x=>?_)
    --> x : X
    --> ⊢ (1 + L * (r x 0 + r x 1))⁻¹ ^ (m + 1) * (Ex.v (pe L (r x)) (P 0) * un (vs x i j 0) k + Ex.v (pe L (r x)) (P 1) * un (vs x i j 1) k + Ex.v (pe L (r x)) (P 2) * un (vs x i j 2) k) = f k x
    · simp only [f,ff,iw,Fin.sum_univ_three]
    --> x : X  ⊢ (long)
    · simp only [g,gg,iw,Fin.sum_univ_three];generalize (1+L*(r x 0+r x 1))⁻¹=w;/-> w : ℝ  ⊢ (long) -/ ring
  refine ⟨_,(HI.sum Finset.univ fun k _=>(G k).ibp S).cg (fun _=>rfl) (by simp),?_⟩
  --> ⊢ ∀ᵐ (x : X), … ≤ ∑ i, (g i x * u x ^ 2 + 2 * f i x * u x * (fderiv ℝ u x) (dir c i)) + …
  filter_upwards [ae_all_iff.2 fun a=>aen (h a) 0] with x hx
  --> x : X
  --> hx : ∀ (i_1 : Fin (Nat.succ 0).succ.succ), (x (![i, j, i] i_1) - x (![3, 3, j] i_1)).ofLp 0 ≠ 0
  have nz (a):‖vs x i j a‖≠0:=fun e=>hx a (by change vs x i j a 0=0;rw [norm_eq_zero.1 e];/-> a : Fin 3;  e : ‖vs x i j a‖ = 0  ⊢ WithLp.ofLp 0 0 = 0 -/ rfl)
  have c1 (a):∑ k,un (vs x i j a) k*un (vs x i j a) k=1 := by
    have:=nz a
    --> this : ‖vs x i j a‖ ≠ 0
    simp only [un,Fin.sum_univ_three];field_simp;/-> ⊢ (vs x i j a).ofLp 0 ^ 2 + (vs x i j a).ofLp 1 ^ 2 + (vs x i j a).ofLp 2 ^ 2 = ‖vs x i j a‖ ^ 2 -/ rw [ns]
  have c2 (a b):∑ k,un (vs x i j a) k*un (vs x i j b) k=cs (r x) a b := by
    fin_cases a <;> fin_cases b <;> simp [cs,r,rr,un,ns,vs,Fin.sum_univ_three] <;> ring
  have e:∑ k,(g k x-f k x^2)=le' L m P s (rr (vs x i j)) := by
    refine (alg L (iw L (r x)) m _ _ s _ (fun k a=>un (vs x i j a) k) (inv_ne_zero (po x))).trans ?_
    --> ⊢ ((iw L (r x) ^ (m + 1)) ^ 2 * lc L (iw L (r x))⁻¹ m (fun a => Ex.v (pe L (r x)) (P a)) (fun a j => Ex.d (pe L (r x)) j (P a)) s (fun a => (3 - ∑ k, un (vs x i j a) k * un (vs x i j a) k) / 2 * (r x a)⁻¹) fun a b => ∑ k, un (vs x i j a) k * un (vs x i j b) k) = le' L m P s (rr (vs x i j))
    simp only [c1];simp only [c2,show ((3:ℝ)-1)/2=1 by norm_num,one_mul,iw,inv_inv];/-> ⊢ (((1 + L * (r x 0 + r x 1))⁻¹ ^ (m + 1)) ^ 2 * lc L (1 + L * (r x 0 + r x 1)) m (fun a => Ex.v (pe L (r x)) (P a)) … s (fun a => (r x a)⁻¹) fun a b => cs (r x) a b) = le' L m P s (rr (vs x i j)) -/ rfl
  rw [←e,Finset.sum_mul,←Finset.sum_add_distrib]
  --> ⊢ ∑ i, (g i x - f i x ^ 2) * u x ^ 2 ≤ ∑ x_1, (g x_1 x * u x ^ 2 + 2 * f x_1 x * u x * (fderiv ℝ u x) (dir c x_1) + (∑ l, c l * (fderiv ℝ u x) (ee l x_1)) ^ 2)
  refine Finset.sum_le_sum fun k _=>?_
  --> k : Fin 3;  x✝ : k ∈ Finset.univ
  --> ⊢ (g k x - f k x ^ 2) * u x ^ 2 ≤ g k x * u x ^ 2 + 2 * f k x * u x * (fderiv ℝ u x) (dir c k) + (∑ l, c l * (fderiv ℝ u x) (ee l k)) ^ 2
  have d:dir c k=∑ l,c l•ee l k:=by funext l;/-> l : Fin 4  ⊢ dir c k l = (∑ l, c l • ee l k) l -/ simp [dir,ee,Pi.single_apply]
  simp only [d,map_sum,map_smul,smul_eq_mul]
  --> ⊢ (g k x - f k x ^ 2) * u x ^ 2 ≤ g k x * u x ^ 2 + 2 * f k x * u x * ∑ x_1, c x_1 * (fderiv ℝ u x) (ee x_1 k) + (∑ x_1, c x_1 * (fderiv ℝ u x) (ee x_1 k)) ^ 2
  linarith [sq_nonneg (f k x*u x+∑ l,c l*fderiv ℝ u x (ee l k))]
noncomputable def xx0:Ex := (.h 2 (.c (9304087106502)) (.h 2 (.c (145994862942736)) (.h 2 (.c (1008304916667328)) (.h 2 (.c (403694519992198… (a table of numbers)
noncomputable def xx1:Ex := (.h 2 (.c (73179888876280)) (.h 2 (.c (1036108020585456)) (.h 2 (.c (6166186854566592)) (.h 2 (.c (2057622538536… (a table of numbers)
noncomputable def xx2:Ex := (.h 2 (.c (244705068995828)) (.h 2 (.c (2964247046315520)) (.h 2 (.c (14870405116578480)) (.h 2 (.c (38904275628391040)) (.h 2 (.c (57072675853892160)) (.h 2 (.c (42026306013076224)) (.c (11453579914253568))))))))
noncomputable def xx3:Ex := (.h 2 (.c (476680902676888)) (.h 2 (.c (4783134612470480)) (.h 2 (.c (18971029910508480)) (.h 2 (.c (36809085707824640)) (.h 2 (.c (35804462973431040)) (.c (12710351104561152)))))))
noncomputable def xx4:Ex := (.h 2 (.c (589572605166020)) (.h 2 (.c (4657583168715680)) (.h 2 (.c (13689327189662880)) (.h 2 (.c (17855735089382400)) (.c (9165097595178560))))))
noncomputable def xx5:Ex := (.h 2 (.c (466372200623224)) (.h 2 (.c (2744035849050048)) (.h 2 (.c (5407615107076896)) (.c (3693717604042816)))))
noncomputable def xx6:Ex := (.h 2 (.c (227825818458000)) (.h 2 (.c (903296036945008)) (.c (902537872746048))))
noncomputable def xx7:Ex := (.h 2 (.c (62606144996816)) (.c (127620384376864)))
noncomputable def xx8:Ex := (.c (7487245134919))

-- Left out here: 81 repetitive declarations (xx9, xx10, xx11, …, xx89).
noncomputable def PP:Fin 3→Ex := ![(.h 0 (.h 1 xx0 (.h 1 xx1 (.h 1 xx2 (.h 1 xx3 (.h 1 xx4 (.h 1 xx5 (.h 1 xx6 (.h 1 xx7 xx8)))))))) (.h 0 (.h 1 xx9 (.h 1 xx10 (.h 1 xx11 (.h 1 xx12 (.h 1 xx13 (.h 1 xx14 (.h 1 xx15 xx16))))))) (.h 0 (.h 1 xx17 (.h 1 xx18 (.h 1 xx19 (.h 1 xx20 (.h 1 xx21 (.h 1 xx22 xx23)))))) (.h 0 (.h 1 xx24 (.h 1 xx25 (.h 1 xx26 (.h 1 xx27 (.h 1 xx28 xx29))))) (.h 0 (.h 1 xx30 (.h 1 xx31 (.h 1 xx32 (.h 1 xx33 xx34)))) (.h 0 (.h 1 xx35 (.h 1 xx36 (.h 1 xx37 xx38))) (.h 0 (.h 1 xx39 (.h 1 xx40 xx41)) (.h 0 (.h 1 xx42 xx43) xx44)))))))),(.h 0 (.h 1 xx45 (.h 1 xx46 (.h 1 xx47 (.h 1 xx48 (.h 1 xx49 (.h 1 xx50 (.h 1 xx51 (.h 1 xx52 xx53)))))))) (.h 0 (.h 1 xx54 (.h 1 xx55 (.h 1 xx56 (.h 1 xx57 (.h 1 xx58 (.h 1 xx59 (.h 1 xx60 xx61))))))) (.h 0 (.h 1 xx62 (.h 1 xx63 (.h 1 xx64 (.h 1 xx65 (.h 1 xx66 (.h 1 xx67 xx68)))))) (.h 0 (.h 1 xx69 (.h 1 xx70 (.h 1 xx71 (.h 1 xx72 (.h 1 xx73 xx74))))) (.h 0 (.h 1 xx75 (.h 1 xx76 (.h 1 xx77 (.h 1 xx78 xx79)))) (.h 0 (.h 1 xx80 (.h 1 xx81 (.h 1 xx82 xx83))) (.h 0 (.h 1 xx84 (.h 1 xx85 xx86)) (.h 0 (.h 1 xx87 xx88) xx89)))))))),(.c 0)]

-- Left out here: 47 repetitive declarations (xx90, xx91, xx92, …, xx136).
noncomputable def xx137:Ex := (.h 2 (.c (-258375500545820)) (.h 2 (.c (-2848248333784896)) (.h 2 (.c (-12304628713710480)) (.h 2 (.c (-28959466286244480)) (.h 2 (.c (-39902966920656000)) (.h 2 (.c (-28377331552491264)) (.c (-5933763827312384))))))))
noncomputable def xx138:Ex := (.h 2 (.c (-522743938569440)) (.h 2 (.c (-4880861005522320)) (.h 2 (.c (-17806379841221440)) (.h 2 (.c (-33001311841576960)) (.h 2 (.c (-31457577457900160)) (.c (-11979496721479168)))))))
noncomputable def xx139:Ex := (.h 2 (.c (-660425678202500)) (.h 2 (.c (-4990273430120720)) (.h 2 (.c (-13988575335252000)) (.h 2 (.c (-18225729340441280)) (.c (-8755617946192320))))))
noncomputable def xx140:Ex := (.h 2 (.c (-534406884264120)) (.h 2 (.c (-3038796089443296)) (.h 2 (.c (-5837830168166304)) (.c (-3952991935906048)))))
noncomputable def xx141:Ex := (.h 2 (.c (-267709072039192)) (.h 2 (.c (-1013472703992112)) (.c (-1003288517677152))))
noncomputable def xx142:Ex := (.h 2 (.c (-74871810358896)) (.c (-145182059755488)))
noncomputable def xx143:Ex := (.c (-9051852034803))

-- Left out here: 82 repetitive declarations (xx144, xx145, xx146, …, PM).
noncomputable def DD:Te := (.m (.a (.m (.c (1)) (.x 0)) (.a (.c (1)) (.a (.m (.c (1)) (.x 1)) (.m (.c (2)) (.x 2))))) (.m (.a (.m (.c (1)) (.x 0)) (.a (.c (1)) (.a (.m (.c (1)) (.x 1)) (.m (.c (2)) (.x 2))))) (.m (.a (.m (.c (1)) (.x 0)) (.a (.c (1)) (.a (.m (.c (1)) (.x 1)) (.m (.c (2)) (.x 2))))) (.m (.a (.m (.c (1)) (.x 0)) (.a (.c (1)) (.a (.m (.c (1)) (.x 1)) (.m (.c (2)) (.x 2))))) (.m (.a (.m (.c (1)) (.x 0)) (.a (.c (1)) (.a (.m (.c (1)) (.x 1)) (.m (.c (2)) (.x 2))))) (.m (.a (.m (.c (1)) (.x 0)) (.a (.c (1)) (.a (.m (.c (1)) (.x 1)) (.m (.c (2)) (.x 2))))) (.a (.m (.c (1)) (.x 0)) (.a (.c (1)) (.a (.m (.c (1)) (.x 1)) (.m (.c (2)) (.x 2)))))))))))
lemma dv (u) : DD.v u=(1+u 0+u 1+2*u 2)^7 := by simp only [DD,Te.v];push_cast;/-> ⊢ (1 * u 0 + (1 + (1 * u 1 + 2 * u 2))) * ((1 * u 0 + (1 + (1 * u 1 + 2 * u 2))) * ((1 * u 0 + (1 + (1 * u 1 + 2 * u 2))) * ((1 * u 0 + (1 + (1 * u 1 + 2 * u 2))) * ((1 * u 0 + (1 + (1 * u 1 + 2 * u 2))) * ((1 * u 0 + (1 + (1 * u 1 + 2 * u 2))) * (1 * u 0 + (1 + (1 * u 1 + 2 * u 2)))))))) = (1 + u 0 + u 1 + 2 * u 2) ^ 7 -/ ring
noncomputable def RR:Te := (.a (.m DD (.a (.m (.a (.m (.c (-52593220143342720000000000000000000)) (.m (.x 0) (.m (.x 0) (.m (.x 0) (.x 1))))… (a table of numbers)
def aP:ℝ := (1/966.1+3/36434)/8
def aM:ℝ := (1/966.1-1/36434)/8
def oo (r:Fin 3→ℝ) := ![r 1*r 2,r 0*r 2,r 0*r 1]
def CC (r:Fin 3→ℝ) :=
 let p:=r 0*r 1*r 2;let x:=(r 0^2+r 1^2-r 2^2)*r 2/2;let y:=(r 0^2+r 2^2-r 1^2)*r 1/2;let z:=(r 0^2-r 1^2-r 2^2)*r 0/2
 ![![p,x,y],![x,p,z],![y,z,p]]
lemma clr (L w m P D s) (r:Fin 3→ℝ) (h:∀ a,0<r a) : lc L w m P D s (fun a=>(r a)⁻¹) (cs r)=lc L w m P D s (oo r) (CC r)/(r 0*r 1*r 2) := by
  have:=h 0;have:=h 1;have:=h 2
  --> this✝¹ : 0 < r 0;  this✝ : 0 < r 1;  this : 0 < r 2
  simp [lc,cs,oo,CC,Fin.sum_univ_three];field_simp <;> ring
set_option maxHeartbeats 0 in
lemma chk : oz.up.up.up.k RR.n=true := by decide +kernel
set_option maxHeartbeats 0 in
lemma cert (u r:Fin 3→ℝ) (h:∀ i,0≤u i) (a:r 0=(u 1+u 2)/6000) (b:r 1=(u 0+u 2)/6000) (c:r 2=(u 0+u 1)/6000) :
 0≤aP*lc 6000 (1+6000*(r 0+r 1)) 7 (fun a=>(PP a).v u) (fun a j=>(PP a).d u j) ![1,1,0] (oo r) (CC r)+aM*lc 6000 (1+6000*(r 0+r 1)) 7 (fun a=>(PM a).v u) (fun a j=>(PM a).d u j) ![1,-1,2] (oo r) (CC r)+((1+6000*(r 0+r 1))^(7+1))^2*(r 0*r 1-5*r 2*(r 0+r 1)+124307.1/3*(r 0*r 1*r 2)) := by
  refine (div_nonneg (RR.pos h chk) (show (0:ℝ)≤ 364942064563200000000000000000000000000000 by norm_num)).trans_eq ?_
  --> ⊢ Te.v u RR / 364942064563200000000000000000000000000000 = …
  simp only [lc,oo,CC,Fin.sum_univ_three,Matrix.cons_val,a,b,c,aP,aM]
  simp only [RR,Te.v,tvv,tdv,dv,pow_succ _ 7,show 1+6000*((u 1+u 2)/6000+(u 0+u 2)/6000)=1+u 0+u 1+2*u 2 by ring]
  generalize (1+u 0+u 1+2*u 2)^7=D
  --> D : ℝ  ⊢ (long)
  push_cast
  ring
lemma pt (i j:Fin 4) (h:∀ a,![i,j,i] a≠![3,3,j] a) : ∀ᵐ x:X,0≤aP*le' 6000 7 PP ![1,1,0] (rr (vs x i j))+aM*le' 6000 7 PM ![1,-1,2] (rr (vs x i j))+‖x j-x i‖⁻¹-5*‖x 3-x i‖⁻¹-5*‖x 3-x j‖⁻¹+124307.1/3 := by
  filter_upwards [ae_all_iff.2 fun a=>aen (h a) 0] with x hx
  --> x : X
  --> hx : ∀ (i_1 : Fin (Nat.succ 0).succ.succ), (x (![i, j, i] i_1) - x (![3, 3, j] i_1)).ofLp 0 ≠ 0
  have p (a):0<rr (vs x i j) a:=norm_pos_iff.2 fun e=>hx a (by change vs x i j a 0=0;rw [e];/-> a : Fin 3;  e : vs x i j a = 0  ⊢ WithLp.ofLp 0 0 = 0 -/ rfl)
  have t (a):0≤pe 6000 (rr (vs x i j)) a := by
    fin_cases a <;> simp [pe,rr,vs,←dist_eq_norm] <;> linarith [dist_triangle (x i) (x j) (x 3),dist_triangle_left (x j) (x 3) (x i),dist_triangle_right (x i) (x j) (x 3)]
  rw [show ‖x j-x i‖=rr (vs x i j) 2 from norm_sub_rev _ _,show ‖x 3-x i‖=rr (vs x i j) 0 from norm_sub_rev _ _,show ‖x 3-x j‖=rr (vs x i j) 1 from norm_sub_rev _ _]
  --> ⊢ 0 ≤ … + (rr (vs x i j) 2)⁻¹ - 5 * (rr (vs x i j) 0)⁻¹ - 5 * (rr (vs x i j) 1)⁻¹ + 124307.1 / 3
  generalize rr (vs x i j)=r at *
  --> r : Fin 3 → ℝ;  p : ∀ (a : Fin 3), 0 < r a;  t : ∀ (a : Fin 3), 0 ≤ pe 6000 r a
  --> ⊢ 0 ≤ aP * le' 6000 7 PP ![1, 1, 0] r + aM * le' 6000 7 PM ![1, -1, 2] r + (r 2)⁻¹ - 5 * (r 0)⁻¹ - 5 * (r 1)⁻¹ + 124307.1 / 3
  have:=p 0;have:=p 1;have:=p 2
  --> this✝¹ : 0 < r 0;  this✝ : 0 < r 1;  this : 0 < r 2
  have c:=cert _ r t (by unfold pe;ring) (by unfold pe;ring) (by unfold pe;/-> ⊢ r 2 = (6000 / 2 * (r 0 + r 1 + r 2) + -6000 * r 0 + (6000 / 2 * (r 0 + r 1 + r 2) + -6000 * r 1)) / 6000 -/ ring)
  --> c : 0 ≤ aP * lc 6000 (1 + 6000 * (r 0 + r 1)) 7 (fun a => Ex.v (pe 6000 r) (PP a)) (fun a j => Ex.d (pe 6000 r) j (PP a)) ![1, 1, 0] (oo r) (CC r) + aM * lc 6000 (1 + 6000 * (r 0 + r 1)) 7 (fun a => Ex.v (pe 6000 r) (PM a)) (fun a j => Ex.d (pe 6000 r) j (PM a)) ![1, -1, 2] (oo r) (CC r) + ((1 + 6000 * (r 0 + r 1)) ^ (7 + 1)) ^ 2 * (r 0 * r 1 - 5 * r 2 * (r 0 + r 1) + 124307.1 / 3 * (r 0 * r 1 * r 2))
  simp only [le',clr _ _ _ _ _ _ r p,iw,inv_pow]
  have w:0<(1+6000*(r 0+r 1))^(7+1):=by positivity
  generalize (1+6000*(r 0+r 1))^(7+1)=D at *
  --> D : ℝ;  c : 0 ≤ … + D ^ 2 * …;  w : 0 < D
  --> ⊢ 0 ≤ aP * ((D ^ 2)⁻¹ * (lc 6000 (1 + 6000 * (r 0 + r 1)) 7 (fun a => Ex.v (pe 6000 r) (PP a)) (fun a j => Ex.d (pe 6000 r) j (PP a)) ![1, 1, 0] (oo r) (CC r) / (r 0 * r 1 * r 2))) + aM * ((D ^ 2)⁻¹ * (lc 6000 (1 + 6000 * (r 0 + r 1)) 7 (fun a => Ex.v (pe 6000 r) (PM a)) (fun a j => Ex.d (pe 6000 r) j (PM a)) ![1, -1, 2] (oo r) (CC r) / (r 0 * r 1 * r 2))) + (r 2)⁻¹ - 5 * (r 0)⁻¹ - 5 * (r 1)⁻¹ + 124307.1 / 3
  refine (div_nonneg c (show 0≤D^2*(r 0*r 1*r 2) by positivity)).trans_eq ?_
  generalize lc _ _ _ _ _ _ _ _=A
  --> A : ℝ
  --> ⊢ (aP * A + aM * … + D ^ 2 * (r 0 * r 1 - 5 * r 2 * (r 0 + r 1) + 124307.1 / 3 * (r 0 * r 1 * r 2))) / (D ^ 2 * (r 0 * r 1 * r 2)) = aP * ((D ^ 2)⁻¹ * (A / (r 0 * r 1 * r 2))) + aM * ((D ^ 2)⁻¹ * (lc 6000 (1 + 6000 * (r 0 + r 1)) 7 (fun a => Ex.v (pe 6000 r) (PM a)) (fun a j => Ex.d (pe 6000 r) j (PM a)) ![1, -1, 2] (oo r) (CC r) / (r 0 * r 1 * r 2))) + (r 2)⁻¹ - 5 * (r 0)⁻¹ - 5 * (r 1)⁻¹ + 124307.1 / 3
  generalize lc _ _ _ _ _ _ _ _=B
  --> B : ℝ
  --> ⊢ (aP * A + aM * B + …) / (D ^ 2 * (r 0 * r 1 * r 2)) = … + aM * ((D ^ 2)⁻¹ * (B / (r 0 * r 1 * r 2))) + (r 2)⁻¹ - 5 * (r 0)⁻¹ - 5 * (r 1)⁻¹ + 124307.1 / 3
  field_simp;/-> ⊢ (aP * A + aM * B) * 3 + D ^ 2 * ((r 0 * r 1 - 5 * r 2 * (r 0 + r 1)) * 3 + r 0 * r 1 * r 2 * 124307.1) = 3 * (aP * A + aM * B + D ^ 2 * r 0 * r 1 - D ^ 2 * r 1 * 5 * r 2 - D ^ 2 * r 0 * 5 * r 2) + D ^ 2 * r 0 * r 1 * r 2 * 124307.1 -/ ring
def cv (i j:Fin 4) (s:ℝ) (l:Fin 4):ℝ := (if l=i then 1 else 0)+(if l=j then s else 0)-(1+s)*(966.1/39332.3)
lemma ki (p:Fin 4→ℝ) : aP*((∑ l,cv 0 1 1 l*p l)^2+(∑ l,cv 0 2 1 l*p l)^2+(∑ l,cv 1 2 1 l*p l)^2)+aM*((∑ l,cv 0 1 (-1) l*p l)^2+(∑ l,cv 0 2 (-1) l*p l)^2+(∑ l,cv 1 2 (-1) l*p l)^2)≤∑ l,p l^2/(2*ms l) := by
  simp [aP,aM,cv,ms,Fin.sum_univ_four];norm_num
  linarith [sq_nonneg (p 0+p 1+p 2+p 3)]
lemma lower (F:Facts) {u} (S:particles.IsState u) : -124307.1≤particles.energy u := by
  have k0:=S.1.continuous
  --> k0 : Continuous u
  have k1:=S.1.continuous_fderiv (by simp)
  --> k1 : Continuous (fderiv ℝ u)
  have N:HI (fun x=>u x^2) 1:=⟨Integrable.of_integral_ne_zero (by simp [S.2.2.2]),S.2.2.2⟩
  have V:LocallyIntegrable particles.potential := by
    rw [funext pot];unfold six
    --> ⊢ LocallyIntegrable (fun x => (fun i j => ch ↑i * ch ↑j * ‖x i - x j‖⁻¹) 1 0 + (fun i j => ch ↑i * ch ↑j * ‖x i - x j‖⁻¹) 2 0 + (fun i j => ch ↑i * ch ↑j * ‖x i - x j‖⁻¹) 2 1 + (fun i j => ch ↑i * ch ↑j * ‖x i - x j‖⁻¹) 3 0 + (fun i j => ch ↑i * ch ↑j * ‖x i - x j‖⁻¹) 3 1 + (fun i j => ch ↑i * ch ↑j * ‖x i - x j‖⁻¹) 3 2) volume
    iterate 5 refine LocallyIntegrable.add ?_ (muc continuous_const _ (lic F _ _ (by decide)))
    --> ⊢ LocallyIntegrable (fun x => (fun i j => ch ↑i * ch ↑j * ‖x i - x j‖⁻¹) 1 0) volume
    exact muc continuous_const _ (lic F _ _ (by decide))
  have H:HI (en u) (particles.energy u) := by
    refine ⟨loc S ?_ (by intro x a b;simp [en,kin,a,b]),rfl⟩
    --> ⊢ LocallyIntegrable (en u) volume
    unfold en;simp only [kin,mul_comm (particles.potential _)]
    --> ⊢ LocallyIntegrable (fun x => ∑ i, ∑ k, (fderiv ℝ u x) (ee i k) ^ 2 / (2 * ms ↑i) + u x ^ 2 * particles.potential x) volume
    exact LocallyIntegrable.add (Continuous.locallyIntegrable (by fun_prop)) (muc (by fun_prop) _ V)
  obtain ⟨z0,h0,e0⟩:=fld F S 6000 (by norm_num) 7 PP 0 1 (by decide) (cv 0 1 1) ![1,1,0] (by intro a;/-> a : Fin (Nat.succ 0).succ.succ  ⊢ cv 0 1 1 (![0, 1, 0] a) - cv 0 1 1 (![3, 3, 1] a) = ![1, 1, 0] a -/ fin_cases a <;> simp [cv] <;> norm_num)
  --> z0 : X → ℝ;  h0 : HI z0 0
  --> e0 : ∀ᵐ (x : X), le' 6000 7 PP ![1, 1, 0] (rr (vs x 0 1)) * u x ^ 2 ≤ z0 x + ∑ k, (∑ l, cv 0 1 1 l * (fderiv ℝ u x) (ee l k)) ^ 2
  obtain ⟨z1,h1,e1⟩:=fld F S 6000 (by norm_num) 7 PM 0 1 (by decide) (cv 0 1 (-1)) ![1,-1,2] (by intro a;/-> a : Fin (Nat.succ 0).succ.succ  ⊢ cv 0 1 (-1) (![0, 1, 0] a) - cv 0 1 (-1) (![3, 3, 1] a) = ![1, -1, 2] a -/ fin_cases a <;> simp [cv] <;> norm_num)
  --> z1 : X → ℝ;  h1 : HI z1 0
  --> e1 : ∀ᵐ (x : X), le' 6000 7 PM ![1, -1, 2] (rr (vs x 0 1)) * u x ^ 2 ≤ z1 x + ∑ k, (∑ l, cv 0 1 (-1) l * (fderiv ℝ u x) (ee l k)) ^ 2
  obtain ⟨z2,h2,e2⟩:=fld F S 6000 (by norm_num) 7 PP 0 2 (by decide) (cv 0 2 1) ![1,1,0] (by intro a;/-> a : Fin (Nat.succ 0).succ.succ  ⊢ cv 0 2 1 (![0, 2, 0] a) - cv 0 2 1 (![3, 3, 2] a) = ![1, 1, 0] a -/ fin_cases a <;> simp [cv] <;> norm_num)
  --> z2 : X → ℝ;  h2 : HI z2 0
  --> e2 : ∀ᵐ (x : X), le' 6000 7 PP ![1, 1, 0] (rr (vs x 0 2)) * u x ^ 2 ≤ z2 x + ∑ k, (∑ l, cv 0 2 1 l * (fderiv ℝ u x) (ee l k)) ^ 2
  obtain ⟨z3,h3,e3⟩:=fld F S 6000 (by norm_num) 7 PM 0 2 (by decide) (cv 0 2 (-1)) ![1,-1,2] (by intro a;/-> a : Fin (Nat.succ 0).succ.succ  ⊢ cv 0 2 (-1) (![0, 2, 0] a) - cv 0 2 (-1) (![3, 3, 2] a) = ![1, -1, 2] a -/ fin_cases a <;> simp [cv] <;> norm_num)
  --> z3 : X → ℝ;  h3 : HI z3 0
  --> e3 : ∀ᵐ (x : X), le' 6000 7 PM ![1, -1, 2] (rr (vs x 0 2)) * u x ^ 2 ≤ z3 x + ∑ k, (∑ l, cv 0 2 (-1) l * (fderiv ℝ u x) (ee l k)) ^ 2
  obtain ⟨z4,h4,e4⟩:=fld F S 6000 (by norm_num) 7 PP 1 2 (by decide) (cv 1 2 1) ![1,1,0] (by intro a;/-> a : Fin (Nat.succ 0).succ.succ  ⊢ cv 1 2 1 (![1, 2, 1] a) - cv 1 2 1 (![3, 3, 2] a) = ![1, 1, 0] a -/ fin_cases a <;> simp [cv] <;> norm_num)
  --> z4 : X → ℝ;  h4 : HI z4 0
  --> e4 : ∀ᵐ (x : X), le' 6000 7 PP ![1, 1, 0] (rr (vs x 1 2)) * u x ^ 2 ≤ z4 x + ∑ k, (∑ l, cv 1 2 1 l * (fderiv ℝ u x) (ee l k)) ^ 2
  obtain ⟨z5,h5,e5⟩:=fld F S 6000 (by norm_num) 7 PM 1 2 (by decide) (cv 1 2 (-1)) ![1,-1,2] (by intro a;/-> a : Fin (Nat.succ 0).succ.succ  ⊢ cv 1 2 (-1) (![1, 2, 1] a) - cv 1 2 (-1) (![3, 3, 2] a) = ![1, -1, 2] a -/ fin_cases a <;> simp [cv] <;> norm_num)
  --> z5 : X → ℝ;  h5 : HI z5 0
  --> e5 : ∀ᵐ (x : X), le' 6000 7 PM ![1, -1, 2] (rr (vs x 1 2)) * u x ^ 2 ≤ z5 x + ∑ k, (∑ l, cv 1 2 (-1) l * (fderiv ℝ u x) (ee l k)) ^ 2
  have T:=((((((H.add (N.mul 124307.1)).add (h0.mul aP)).add (h1.mul aM)).add (h2.mul aP)).add (h3.mul aM)).add (h4.mul aP)).add (h5.mul aM)
  --> T : HI (fun x => en u x + 124307.1 * u x ^ 2 + aP * z0 x + aM * z1 x + aP * z2 x + aM * z3 x + aP * z4 x + aM * z5 x) (particles.energy u + 124307.1 * 1 + aP * 0 + aM * 0 + aP * 0 + aM * 0 + aP * 0 + aM * 0)
  refine (fun h=>by have:=le_of_le_of_eq (integral_nonneg_of_ae h) T.2;linarith : (∀ᵐ x,0≤en u x+124307.1*u x^2+aP*z0 x+aM*z1 x+aP*z2 x+aM*z3 x+aP*z4 x+aM*z5 x)→ -124307.1≤particles.energy u) ?_
  --> ⊢ ∀ᵐ (x : X), 0 ≤ en u x + 124307.1 * u x ^ 2 + aP * z0 x + aM * z1 x + aP * z2 x + aM * z3 x + aP * z4 x + aM * z5 x
  filter_upwards [e0,e1,e2,e3,e4,e5,pt 0 1 (by decide),pt 0 2 (by decide),pt 1 2 (by decide)] with x a b c d e f p q r
  --> x : X
  --> a : le' 6000 7 PP ![1, 1, 0] (rr (vs x 0 1)) * u x ^ 2 ≤ z0 x + ∑ k, (∑ l, cv 0 1 1 l * (fderiv ℝ u x) (ee l k)) ^ 2
  --> b : le' 6000 7 PM ![1, -1, 2] (rr (vs x 0 1)) * u x ^ 2 ≤ z1 x + ∑ k, (∑ l, cv 0 1 (-1) l * (fderiv ℝ u x) (ee l k)) ^ 2
  --> c : le' 6000 7 PP ![1, 1, 0] (rr (vs x 0 2)) * u x ^ 2 ≤ z2 x + ∑ k, (∑ l, cv 0 2 1 l * (fderiv ℝ u x) (ee l k)) ^ 2
  --> d : le' 6000 7 PM ![1, -1, 2] (rr (vs x 0 2)) * u x ^ 2 ≤ z3 x + ∑ k, (∑ l, cv 0 2 (-1) l * (fderiv ℝ u x) (ee l k)) ^ 2
  --> e : le' 6000 7 PP ![1, 1, 0] (rr (vs x 1 2)) * u x ^ 2 ≤ z4 x + ∑ k, (∑ l, cv 1 2 1 l * (fderiv ℝ u x) (ee l k)) ^ 2
  --> f : le' 6000 7 PM ![1, -1, 2] (rr (vs x 1 2)) * u x ^ 2 ≤ z5 x + ∑ k, (∑ l, cv 1 2 (-1) l * (fderiv ℝ u x) (ee l k)) ^ 2
  --> p : 0 ≤ aP * le' 6000 7 PP ![1, 1, 0] (rr (vs x 0 1)) + aM * le' 6000 7 PM ![1, -1, 2] (rr (vs x 0 1)) + ‖x 1 - x 0‖⁻¹ - 5 * ‖x 3 - x 0‖⁻¹ - 5 * ‖x 3 - x 1‖⁻¹ + 124307.1 / 3
  --> q : 0 ≤ aP * le' 6000 7 PP ![1, 1, 0] (rr (vs x 0 2)) + aM * le' 6000 7 PM ![1, -1, 2] (rr (vs x 0 2)) + ‖x 2 - x 0‖⁻¹ - 5 * ‖x 3 - x 0‖⁻¹ - 5 * ‖x 3 - x 2‖⁻¹ + 124307.1 / 3
  --> r : 0 ≤ aP * le' 6000 7 PP ![1, 1, 0] (rr (vs x 1 2)) + aM * le' 6000 7 PM ![1, -1, 2] (rr (vs x 1 2)) + ‖x 2 - x 1‖⁻¹ - 5 * ‖x 3 - x 1‖⁻¹ - 5 * ‖x 3 - x 2‖⁻¹ + 124307.1 / 3
  have K:=fun k=>ki fun l=>fderiv ℝ u x (ee l k)
  --> K : ∀ (k : Fin 3), aP * ((∑ l, cv 0 1 1 l * (fderiv ℝ u x) (ee l k)) ^ 2 + (∑ l, cv 0 2 1 l * (fderiv ℝ u x) (ee l k)) ^ 2 + (∑ l, cv 1 2 1 l * (fderiv ℝ u x) (ee l k)) ^ 2) + aM * ((∑ l, cv 0 1 (-1) l * (fderiv ℝ u x) (ee l k)) ^ 2 + (∑ l, cv 0 2 (-1) l * (fderiv ℝ u x) (ee l k)) ^ 2 + (∑ l, cv 1 2 (-1) l * (fderiv ℝ u x) (ee l k)) ^ 2) ≤ ∑ l, (fderiv ℝ u x) (ee l k) ^ 2 / (2 * ms ↑l)
  rw [en,kin,Finset.sum_comm,pot]
  --> ⊢ 0 ≤ ∑ y, ∑ x_1, (fderiv ℝ u x) (ee x_1 y) ^ 2 / (2 * ms ↑x_1) + (six fun i j => ch ↑i * ch ↑j * ‖x i - x j‖⁻¹) * u x ^ 2 + 124307.1 * u x ^ 2 + aP * z0 x + aM * z1 x + aP * z2 x + aM * z3 x + aP * z4 x + aM * z5 x
  simp only [Fin.sum_univ_three,aP,aM] at a b c d e f p q r K ⊢
  --> p : 0 ≤ (1 / 966.1 + 3 / 36434) / 8 * … + (1 / 966.1 - 1 / 36434) / 8 * … + ‖x 1 - x 0‖⁻¹ - 5 * ‖x 3 - x 0‖⁻¹ - 5 * ‖x 3 - x 1‖⁻¹ + 124307.1 / 3
  --> q : 0 ≤ (1 / 966.1 + 3 / 36434) / 8 * … + (1 / 966.1 - 1 / 36434) / 8 * … + ‖x 2 - x 0‖⁻¹ - 5 * ‖x 3 - x 0‖⁻¹ - 5 * ‖x 3 - x 2‖⁻¹ + 124307.1 / 3
  --> r : 0 ≤ (1 / 966.1 + 3 / 36434) / 8 * … + (1 / 966.1 - 1 / 36434) / 8 * … + ‖x 2 - x 1‖⁻¹ - 5 * ‖x 3 - x 1‖⁻¹ - 5 * ‖x 3 - x 2‖⁻¹ + 124307.1 / 3
  --> K : ∀ (k : Fin 3), (1 / 966.1 + 3 / 36434) / 8 * … + (1 / 966.1 - 1 / 36434) / 8 * … ≤ …
  --> a : … ≤ z0 x + ((∑ l, cv 0 1 1 l * (fderiv ℝ u x) (ee l 0)) ^ 2 + (∑ l, cv 0 1 1 l * (fderiv ℝ u x) (ee l 1)) ^ 2 + (∑ l, cv 0 1 1 l * (fderiv ℝ u x) (ee l 2)) ^ 2)
  --> b : … ≤ z1 x + ((∑ l, cv 0 1 (-1) l * (fderiv ℝ u x) (ee l 0)) ^ 2 + (∑ l, cv 0 1 (-1) l * (fderiv ℝ u x) (ee l 1)) ^ 2 + (∑ l, cv 0 1 (-1) l * (fderiv ℝ u x) (ee l 2)) ^ 2)
  --> c : … ≤ z2 x + ((∑ l, cv 0 2 1 l * (fderiv ℝ u x) (ee l 0)) ^ 2 + (∑ l, cv 0 2 1 l * (fderiv ℝ u x) (ee l 1)) ^ 2 + (∑ l, cv 0 2 1 l * (fderiv ℝ u x) (ee l 2)) ^ 2)
  --> d : … ≤ z3 x + ((∑ l, cv 0 2 (-1) l * (fderiv ℝ u x) (ee l 0)) ^ 2 + (∑ l, cv 0 2 (-1) l * (fderiv ℝ u x) (ee l 1)) ^ 2 + (∑ l, cv 0 2 (-1) l * (fderiv ℝ u x) (ee l 2)) ^ 2)
  --> e : … ≤ z4 x + ((∑ l, cv 1 2 1 l * (fderiv ℝ u x) (ee l 0)) ^ 2 + (∑ l, cv 1 2 1 l * (fderiv ℝ u x) (ee l 1)) ^ 2 + (∑ l, cv 1 2 1 l * (fderiv ℝ u x) (ee l 2)) ^ 2)
  --> f : … ≤ z5 x + ((∑ l, cv 1 2 (-1) l * (fderiv ℝ u x) (ee l 0)) ^ 2 + (∑ l, cv 1 2 (-1) l * (fderiv ℝ u x) (ee l 1)) ^ 2 + (∑ l, cv 1 2 (-1) l * (fderiv ℝ u x) (ee l 2)) ^ 2)
  --> ⊢ 0 ≤ ∑ x_1, (fderiv ℝ u x) (ee x_1 0) ^ 2 / (2 * ms ↑x_1) + ∑ x_1, (fderiv ℝ u x) (ee x_1 1) ^ 2 / (2 * ms ↑x_1) + ∑ x_1, (fderiv ℝ u x) (ee x_1 2) ^ 2 / (2 * ms ↑x_1) + … + 124307.1 * u x ^ 2 + (1 / 966.1 + 3 / 36434) / 8 * z0 x + (1 / 966.1 - 1 / 36434) / 8 * z1 x + (1 / 966.1 + 3 / 36434) / 8 * z2 x + (1 / 966.1 - 1 / 36434) / 8 * z3 x + (1 / 966.1 + 3 / 36434) / 8 * z4 x + (1 / 966.1 - 1 / 36434) / 8 * z5 x
  simp only [six,show ch (0:Fin 4)= -1 from rfl,show ch (1:Fin 4)= -1 from rfl,show ch (2:Fin 4)= -1 from rfl,show ch (3:Fin 4)=10 from rfl]
  --> ⊢ 0 ≤ … + (-1 * -1 * ‖x 1 - x 0‖⁻¹ + -1 * -1 * ‖x 2 - x 0‖⁻¹ + -1 * -1 * ‖x 2 - x 1‖⁻¹ + 10 * -1 * ‖x 3 - x 0‖⁻¹ + 10 * -1 * ‖x 3 - x 1‖⁻¹ + 10 * -1 * ‖x 3 - x 2‖⁻¹) * u x ^ 2 + 124307.1 * u x ^ 2 + (1 / 966.1 + 3 / 36434) / 8 * z0 x + (1 / 966.1 - 1 / 36434) / 8 * z1 x + (1 / 966.1 + 3 / 36434) / 8 * z2 x + (1 / 966.1 - 1 / 36434) / 8 * z3 x + (1 / 966.1 + 3 / 36434) / 8 * z4 x + (1 / 966.1 - 1 / 36434) / 8 * z5 x
  have s:=sq_nonneg (u x)
  --> s : 0 ≤ u x ^ 2
  linarith [K 0,K 1,K 2,mul_nonneg p s,mul_nonneg q s,mul_nonneg r s]
theorem main : Facts → Claim (-124307.1) ∧ ¬Claim (-124228.817) := by
  intro F
  --> F : Facts
  obtain ⟨f,s,h⟩:=upper F
  --> f : (Fin 4 → Space) → ℝ;  s : particles.IsState f;  h : particles.energy f < -124228.817
  have l:∀ e∈particles.energy '' {u|particles.IsState u},-124307.1≤e:=by rintro _ ⟨u,S,rfl⟩;/-> u : (Fin 4 → Space) → ℝ;  S : u ∈ {u | particles.IsState u}  ⊢ -124307.1 ≤ particles.energy u -/ exact lower F S
  exact ⟨le_csInf ⟨_,f,s,rfl⟩ l,not_le.2 ((csInf_le ⟨_,l⟩ ⟨f,s,rfl⟩).trans_lt h)⟩
```
